# The free energy of CrCl: bounds proved in Lean

## Problem

I want rigorous lower and upper bounds on the Helmholtz free energy of CrCl with its nuclei 4.228 bohr apart in a cavity, −T log Tr exp(−H/T), in hartree. The temperature T is 0.1 hartree, and the trace runs over all states of exactly 41 electrons, with all their spin states. A hard wall, on which the wave function vanishes, keeps the electrons inside a box about the origin, where |x|, |y| and |z| are below 2.9, 4.1 and 4.8 bohr. Otherwise the Hamiltonian is the nonrelativistic Coulomb one, with fixed point nuclei, and the energy includes their repulsion. The Lean file below gives their positions in bohr.

## Result

The exact value is between -1588.0278 and -1497.0763. The bounds differ by 5.7% of the size of the lower one.

## The claim in Lean 4

```lean
import Mathlib

open MeasureTheory

abbrev Space := EuclideanSpace ℝ (Fin 3)

/-- `N` quantum particles: their masses, their potential energy, and a condition on their wave function. -/
structure Particles (N : ℕ) where
  mass : Fin N → ℝ
  potential : (Fin N → Space) → ℝ
  Allowed : ((Fin N → Space) → ℝ) → Prop

def Particles.IsState {N : ℕ} (S : Particles N) (ψ : (Fin N → Space) → ℝ) : Prop :=
  ContDiff ℝ (⊤ : ℕ∞) ψ ∧ HasCompactSupport ψ ∧ S.Allowed ψ ∧ ∫ x, ψ x ^ 2 = 1

noncomputable def kinetic {N : ℕ} (mass : Fin N → ℝ) (ψ : (Fin N → Space) → ℝ)
    (x : Fin N → Space) : ℝ :=
  ∑ i, ∑ k, fderiv ℝ ψ x (Pi.single i (EuclideanSpace.single k 1)) ^ 2 / (2 * mass i)

noncomputable def Particles.energy {N : ℕ} (S : Particles N) (ψ : (Fin N → Space) → ℝ) : ℝ :=
  ∫ x, (kinetic S.mass ψ x + S.potential x * ψ x ^ 2)

noncomputable def Particles.groundEnergy {N : ℕ} (S : Particles N) : ℝ :=
  sInf (S.energy '' {ψ | S.IsState ψ})

/-- The Pauli principle for electrons, of which the first `up` have spin up and the rest spin down. -/
def Pauli {N : ℕ} (up : ℕ) (ψ : (Fin N → Space) → ℝ) : Prop :=
  ∀ i j : Fin N, i ≠ j → (i.val < up ↔ j.val < up) → ∀ x, ψ (x ∘ Equiv.swap i j) = -ψ x

/-- The Coulomb energy of electrons at `x`, among nuclei given as (charge, position). -/
noncomputable def coulomb {N : ℕ} (nuclei : List (ℝ × Space)) (x : Fin N → Space) : ℝ :=
  ∑ i, ((∑ j ∈ Finset.Iio i, 1 / ‖x i - x j‖) - (nuclei.map fun n => n.1 / ‖x i - n.2‖).sum)

/-- The Coulomb repulsion of the nuclei, with each pair counted once. -/
noncomputable def nuclearRepulsion : List (ℝ × Space) → ℝ
  | [] => 0
  | n :: rest => (rest.map fun m => n.1 * m.1 / ‖n.2 - m.2‖).sum + nuclearRepulsion rest

/-- `N` electrons, `up` of them with spin up, among fixed nuclei. -/
noncomputable def molecule (N up : ℕ) (nuclei : List (ℝ × Space)) : Particles N where
  mass _ := 1
  potential x := coulomb nuclei x + nuclearRepulsion nuclei
  Allowed := Pauli up

/-- The same particles, with a further condition on their wave function. -/
def Particles.restrict {N : ℕ} (S : Particles N) (P : ((Fin N → Space) → ℝ) → Prop) : Particles N :=
  { S with Allowed := fun ψ => S.Allowed ψ ∧ P ψ }

/-- The same particles, with `V` added to their potential energy. -/
def Particles.perturb {N : ℕ} (S : Particles N) (V : (Fin N → Space) → ℝ) : Particles N :=
  { S with potential := fun x => S.potential x + V x }

/-- The energy levels, by the min-max principle. They are counted from 0, with multiplicity. -/
noncomputable def Particles.level {N : ℕ} (S : Particles N) (k : ℕ) : ℝ :=
  sInf {E | ∃ ψ : Fin (k + 1) → (Fin N → Space) → ℝ, ∀ c : Fin (k + 1) → ℝ, ∑ a, c a ^ 2 = 1 →
    S.IsState (∑ a, c a • ψ a) ∧ S.energy (∑ a, c a • ψ a) ≤ E}

noncomputable def mean {N : ℕ} (f ψ : (Fin N → Space) → ℝ) : ℝ :=
  ∫ x, f x * ψ x ^ 2

/-- The value of `A` in the ground state, or its least value if there are several: the lower limit of
`A ψ` as the energy of `ψ` tends to the lowest. -/
noncomputable def Particles.groundValue {N : ℕ} (S : Particles N) (A : ((Fin N → Space) → ℝ) → ℝ) : ℝ :=
  sSup {a | ∃ ε > 0, ∀ ψ, S.IsState ψ → S.energy ψ ≤ S.groundEnergy + ε → a ≤ A ψ}

/-- The same particles, kept inside `region` by a hard wall. -/
def Particles.confine {N : ℕ} (S : Particles N) (region : Set Space) : Particles N :=
  S.restrict fun ψ => ∀ x, ψ x ≠ 0 → ∀ i, x i ∈ region

/-- The trace of exp(-H / T), as a supremum over finite orthonormal families of states. -/
noncomputable def Particles.partitionFunction {N : ℕ} (S : Particles N) (T : ℝ) : ℝ :=
  sSup {Z | ∃ (n : ℕ) (ψ : Fin n → (Fin N → Space) → ℝ), (∀ a, S.IsState (ψ a)) ∧
    (∀ a b, a ≠ b → ∫ x, ψ a x * ψ b x = 0) ∧ Z = ∑ a, Real.exp (-S.energy (ψ a) / T)}

noncomputable def nuclei : List (ℝ × Space) :=
  [(24, !₂[0, 0, -1.753]), (17, !₂[0, 0, 2.475])]

def region : Set Space :=
  {r | |r 0| < 2.9 ∧ |r 1| < 4.1 ∧ |r 2| < 4.8}

noncomputable def quantity : ℝ :=
  -0.1 * Real.log (∑ up ∈ Finset.range 42,
    ((molecule 41 up nuclei).confine region).partitionFunction 0.1)

def Claim (bound : ℝ) : Prop :=
  bound ≤ quantity
```

## Numerical facts

These assertions were checked in ball arithmetic. The proof assumes them, as the proposition `Facts` about exact real numbers, with their definitions in the namespace `Numerics`. A body of `...` stands for an array in the certificate.

```python
def nb()->Nat: ...
def sw(p:Nat)->Real: ...
def ce(p:Nat,k:Nat)->Real: ...
def C0(a:Nat,p:Nat)->Real: ...
def ix(p:Nat,q:Nat)->Nat: ...
def i1(p:Nat)->Nat: ...
def i2(p:Nat)->Nat: ...
def K(s:Real,d:Real)->Real:
    return 2/sqrt(pi)/sqrt(s)*boys(0,d/s)
def g(s:Real,x:Real)->Real:
    return exp(-x**2/s)/sqrt(pi*s)
@table(nb(),nb())
def pw(p:Nat,q:Nat)->Real:
    return sw(p)*sw(q)/(sw(p)+sw(q))
@table(nb(),nb(),3)
def pc(p:Nat,q:Nat,k:Nat)->Real:
    return (sw(q)*ce(p,k)+sw(p)*ce(q,k))/(sw(p)+sw(q))
@table(nb(),nb())
def Ov(p:Nat,q:Nat)->Real:
    return prod(g(sw(p)+sw(q),ce(p,k)-ce(q,k)) for k in range(3))
@table(nb(),nb(),3)
def Ki(p:Nat,q:Nat,k:Nat)->Real:
    return 4/(sw(p)*sw(q))*(Ov(p,q)*(pw(p,q)/2+(pc(p,q,k)-ce(p,k))*(pc(p,q,k)-ce(q,k))))
def At(p:Nat,q:Nat,z:Real)->Real:
    return K(pw(p,q),pc(p,q,0)**2+pc(p,q,1)**2+(pc(p,q,2)-z)**2)
@table(nb(),nb())
def Va(p:Nat,q:Nat)->Real:
    return Ov(p,q)*(24*At(p,q,-1.753)+17*At(p,q,2.475))
def LL(k:Nat)->Real:
    return 2.9 if k==0 else 4.1 if k==1 else 4.8
@table(nb(),nb())
def Ta(p:Nat,q:Nat)->Real:
    return Ov(p,q)*(1-prod((erf((LL(k)-0.25-pc(p,q,k))/sqrt(pw(p,q)))-erf((-(LL(k)-0.25)-pc(p,q,k))/sqrt(pw(p,q))))/2 for k in range(3)))
@table(21,21)
def Gr(a:Nat,b:Nat)->Real:
    return sum(C0(a,p)*C0(b,q)*Ov(p,q) for p in range(nb()) for q in range(nb()))
@table(21,21)
def GS(i:Nat,k:Nat)->Real:
    return (1 if k==i else 0)-sum(sum(GS(j,q)*Gr(i,q) for q in range(21))/sum(GS(j,p)*GS(j,q)*Gr(p,q) for p in range(21) for q in range(21))*GS(j,k) for j in range(i))
@table(21,21)
def GG(a:Nat,b:Nat)->Real:
    return sum(GS(a,p)*GS(b,q)*Gr(p,q) for p in range(21) for q in range(21))
@table(41,nb())
def CC(a:Nat,p:Nat)->Real:
    return sum(GS(a%21,b)*C0(b,p) for b in range(21))/sqrt(GG(a%21,a%21))
@table(41,41)
def oV(a:Nat,b:Nat)->Real:
    return sum(CC(a,p)*CC(b,q)*Va(p,q) for p in range(nb()) for q in range(nb()))
@table(41,41)
def oT(a:Nat,b:Nat)->Real:
    return sum(CC(a,p)*CC(b,q)*Ta(p,q) for p in range(nb()) for q in range(nb()))
def oK(a:Nat,b:Nat,k:Nat)->Real:
    return sum(CC(a,p)*CC(b,q)*Ki(p,q,k) for p in range(nb()) for q in range(nb()))
@table(nb(),nb())
def Du(p:Nat,q:Nat)->Real:
    return sum(CC(a,p)*CC(a,q) if a<21 else 0 for a in range(41))
@table(nb(),nb())
def Dd(p:Nat,q:Nat)->Real:
    return sum(0 if a<21 else CC(a,p)*CC(a,q) for a in range(41))
def er(p:Nat,q:Nat,r:Nat,s:Nat)->Real:
    return Ov(p,q)*Ov(r,s)*K(pw(p,q)+pw(r,s),sum((pc(p,q,k)-pc(r,s,k))**2 for k in range(3)))
@table(nb()*(nb()+1)//2,nb()*(nb()+1)//2)
def et(a:Nat,b:Nat)->Real:
    return er(i1(a),i2(a),i1(b),i2(b))
Repu=sum(((Du(p,q)+Dd(p,q))*(Du(r,s)+Dd(r,s))-Du(p,s)*Du(q,r)-Dd(p,s)*Dd(q,r))*et(ix(p,q),ix(r,s)) for p in range(nb()) for q in range(nb()) for r in range(nb()) for s in range(nb()))
Eup=1.0004/2*sum(oK(a,a,k) for k in range(3) for a in range(41))+20400*sum(oT(a,a) for a in range(41))+1/2*Repu-sum(oV(a,a) for a in range(41))+sum(oT(a,a)*oV(b,b)-(oT(a,b)*oV(b,a) if a//21==b//21 else 0) for a in range(41) for b in range(41))
assert all(0<sw(p) for p in range(nb())) and all(0<GG(a,a) for a in range(21)) and all((i1(ix(p,q))==p and i2(ix(p,q))==q) or (i1(ix(p,q))==q and i2(ix(p,q))==p) for p in range(nb()) for q in range(nb())) and Eup<0
# lower bound
def nr()->Nat: ...
def rr(a:Nat,i:Nat)->Real: ...
def ss(a:Nat,i:Nat)->Real: ...
def vv(a:Nat,i:Nat)->Real: ...
def sk(k:Nat)->Real: ...
def ch(a:Nat,k:Nat)->Real: ...
def so()->Real: ...
def gap()->Real: ...
def ep()->Real: ...
def ka()->Real: ...
def nu()->Real: ...
def lam(a:Nat,l:Nat,k:Nat)->Real: ...
def gv(a:Nat,l:Nat,k:Nat,i:Nat)->Real: ...
def Qd(a:Nat,l:Nat,k:Nat,i:Nat)->Real: ...
def ZZ(a:Nat)->Real:
    return 24 if a==0 else 17
def dr(a:Nat,i:Nat)->Real:
    return rr(a,i+1)-rr(a,i)
def ph(a:Nat,s:Real,r:Real)->Real:
    return sum(ch(a,k)*K(s+sk(k),r**2) for k in range(24))
def far(a:Nat,s:Real,r:Real)->Real:
    return min(0,ph(a,s,r)-ZZ(a)/r)
def UU(a:Nat,l:Nat,i:Nat)->Real:
    return vv(a,i)-(0 if i==0 else ZZ(a)/rr(a,i))+ka()*(real(l)*(real(l)+1))/rr(a,i+1)**2
def be(a:Nat,i:Nat)->Real: ...
def al(a:Nat,l:Nat,i:Nat)->Real:
    return ka()/dr(a,i)-be(a,i)-max(0,-UU(a,l,i))*dr(a,i)
def QQ(a:Nat,l:Nat,i:Nat,p:Nat,q:Nat)->Real:
    return Qd(a,l,p*(p+1)//2+q if q<=p else q*(q+1)//2+p,i)
def de(p:Nat,q:Nat)->Real:
    return 1 if p==q else 0
# variables: four partial sums, left value, right value, cell mean
def tr(a:Nat,l:Nat,i:Nat,k:Nat,p:Nat)->Real:
    return de(p,5) if k==4 else de(p,k)+gv(a,l,k,i)*dr(a,i)*de(p,6)
def St(a:Nat,l:Nat,i:Nat,p:Nat,q:Nat)->Real:
    return al(a,l,i)*(de(p,5)-de(p,4))*(de(q,5)-de(q,4))+12*al(a,l,i)*(de(p,6)-(de(p,4)+de(p,5))/2)*(de(q,6)-(de(q,4)+de(q,5))/2)+UU(a,l,i)*dr(a,i)*de(p,6)*de(q,6)+sum(tr(a,l,i,j,p)*sum(QQ(a,l,i+1,j,k)*tr(a,l,i,k,q) for k in range(5)) for j in range(5))-(QQ(a,l,i,p,q) if p<5 and q<5 else 0)
assert all(rr(a,0)==0 and 0<rr(a,nr()) and rr(a,nr())<=(2.9 if a==0 else 2.325) and ka()+ZZ(a)*rr(a,1)<=1/2-ep() and all(0<dr(a,i) and 0<ss(a,i) and 0<=be(a,i) for i in range(nr())) for a in range(2))
assert all(all(0<=al(a,l,i) and psd(7,lambda p,q:St(a,l,i,p,q)) for i in range(nr())) and 0<nr() and psd(5,lambda p,q:de(p,q)*(-(1/2-ep())/rr(a,nr()) if p==4 else lam(a,l,p))-QQ(a,l,nr(),p,q)) and psd(4,lambda p,q:de(p,q)-sum(dr(a,i)*gv(a,l,p,i)*gv(a,l,q,i) for i in range(nr()))) and all(0<=lam(a,l,k) and lam(a,l,k)<=1000 for k in range(4)) for a in range(2) for l in range(4))
assert all(gv(a,3,k,i)==0 for a in range(2) for k in range(4) for i in range(nr()))
assert 0<so() and 0<ep() and ep()<1/2 and 0<ka() and 0<gap() and gap()<10 and 0<nr() and rr(0,nr())+rr(1,nr())<4.228 and all(0<sk(k) and all(0<=ch(a,k) for a in range(2)) for k in range(24))
assert nu()<=far(0,so(),rr(0,nr()))+far(1,so(),rr(1,nr()))-K(so()+so(),0)/2 and all(nu()+vv(a,i)<=ph(a,ss(a,i),rr(a,i+1))+far(1-a,ss(a,i),4.228-rr(a,i+1))-K(ss(a,i)+ss(a,i),0)/2 for a in range(2) for i in range(nr()))
def FF(x:Real)->Real:
    return log(1+exp(-10*x))
DD=sum(ch(a,j)*ch(b,k)*K(sk(j)+sk(k),(0 if a==b else 4.228)**2) for a in range(2) for j in range(24) for b in range(2) for k in range(24))
Th=prod(1+sqrt(pi/(10*ep()*(pi/LL(k))**2)) for k in range(3))
BB=exp(-10*gap())*Th+sum((2*real(l)+1)*sum(FF(gap()-lam(a,l,k)) for k in range(4)) for a in range(2) for l in range(3))
Elo=41*(nu()-gap())+408/4.228-DD/2-(2*BB+log(43))/10
assert -1588.0278<=show(Elo) and show(Eup+408/4.228)< -1497.0763
```

## Proof

Comments that start with `-->` or `/->` are Lean's own output: what is new in the first goal and its hypotheses before the next tactic, apart from very long entries. In them, … is a subterm that hasn't changed since that goal or hypothesis was last shown.

```lean
open MeasureTheory Numerics Finset Real
noncomputable section
set_option maxHeartbeats 1000000
section PartA
section HIs
variable {X Y ι : Type*} [MeasurableSpace X] [MeasurableSpace Y] {μ : Measure X} {ν : Measure Y} {f h : X → ℝ} {a b : ℝ}
structure HI (μ : Measure X) (f : X → ℝ) (a : ℝ) : Prop where
  i : Integrable f μ
  e : ∫ x, f x ∂μ = a
lemma hI (p : Integrable f μ) : HI μ f (∫ x, f x ∂μ) := ⟨p,rfl⟩
lemma HI.add (p : HI μ f a) (q : HI μ h b) : HI μ (fun x => f x+h x) (a+b) := ⟨p.i.add q.i,by rw [integral_add p.i q.i,p.e,q.e]⟩
lemma HI.sub (p : HI μ f a) (q : HI μ h b) : HI μ (fun x => f x-h x) (a-b) := ⟨p.i.sub q.i,by rw [integral_sub p.i q.i,p.e,q.e]⟩
lemma HI.mul (p : HI μ f a) (c : ℝ) : HI μ (fun x => c*f x) (c*a) := ⟨p.i.const_mul c,by rw [integral_const_mul,p.e]⟩
lemma HI.c (p : HI μ f a) (q : ∀ x, f x=h x) (r : a=b) : HI μ h b := by rwa [← funext q,← r]
lemma HI.sum [Fintype ι] {f : ι → X → ℝ} {a : ι → ℝ} (p : ∀ i, HI μ (f i) (a i)) : HI μ (fun x => ∑ i, f i x) (∑ i, a i) :=
  ⟨integrable_finset_sum _ fun i _ => (p i).i,by rw [integral_finset_sum _ fun i _ => (p i).i]; simp only [(p _).e]⟩
lemma HI.ale (p : HI μ f a) (q : HI μ h b) (r : ∀ᵐ x ∂μ, f x≤h x) : a≤b := by rw [← p.e,← q.e]; exact integral_mono_ae p.i q.i r
lemma HI.le (p : HI μ f a) (q : HI μ h b) (r : ∀ x, f x≤h x) : a≤b := p.ale q (.of_forall r)
lemma HI.pos (p : HI μ f a) (r : ∀ x, 0≤f x) : 0≤a := p.e ▸ integral_nonneg r
lemma HI.ne (p : ∫ x, f x ∂μ = a) (q : a≠0) : HI μ f a := ⟨.of_integral_ne_zero (by rwa [p]),p⟩
lemma HI.mp (p : HI μ f a) {e : Y ≃ᵐ X} (q : MeasurePreserving e ν μ) : HI ν (fun y => f (e y)) a :=
  ⟨q.integrable_comp_of_integrable p.i,(q.integral_comp' f).trans p.e⟩
lemma HI.prod [SFinite μ] [SFinite ν] {h : Y → ℝ} (p : HI μ f a) (q : HI ν h b) : HI (μ.prod ν) (fun z => f z.1*h z.2) (a*b) :=
  ⟨p.i.mul_prod q.i,by rw [integral_prod_mul,p.e,q.e]⟩
lemma HI.ton [SFinite μ] [SFinite ν] (p : HI μ f a) (F : X × Y → ℝ) (m : Measurable F) (n : ∀ z, 0≤F z) (q : ∀ᵐ x ∂μ, HI ν (fun y => F (x,y)) (f x)) : HI (μ.prod ν) F a := by
  have : Integrable F (μ.prod ν) := (integrable_prod_iff m.aestronglyMeasurable).2 ⟨q.mono fun _ h => h.i,p.i.congr (q.mono fun x h => by simp only [Real.norm_of_nonneg (n _),h.e])⟩
  exact ⟨this,by rw [integral_prod _ this,← p.e]; /-> ⊢ ∫ (x : X), ∫ (y : Y), F (x, y) ∂ν ∂μ = ∫ (x : X), f x ∂μ -/ exact integral_congr_ae (q.mono fun _ h => h.e)⟩
lemma HI.pi [Fintype ι] {μ : ι → Measure X} [∀ i, SigmaFinite (μ i)] {f : ι → X → ℝ} {a : ι → ℝ} (p : ∀ i, HI (μ i) (f i) (a i)) : HI (.pi μ) (fun x => ∏ i, f i (x i)) (∏ i, a i) := …  -- left out, as it's much like another proof
lemma HI.sp {f : Fin 3 → ℝ → ℝ} {a : Fin 3 → ℝ} (p : ∀ i, HI volume (f i) (a i)) : HI volume (fun x : Space => ∏ i, f i (x i)) (∏ i, a i) :=
  (HI.pi p).mp (EuclideanSpace.volume_preserving_symm_measurableEquiv_toLp (Fin 3))
lemma HI.sh {f : ℝ → ℝ} (p : HI volume f a) (c : ℝ) : HI volume (fun x => f (x-c)) a := ⟨p.i.comp_sub_right c,by rw [integral_sub_right_eq_self,p.e]⟩
lemma HI.ind {s : Set X} (p : HI (μ.restrict s) f a) (m : MeasurableSet s) : HI μ (s.indicator f) a := ⟨(integrable_indicator_iff m).2 p.i,by rw [integral_indicator m,p.e]⟩
lemma HI.bil [Fintype ι] {u v : ι → X → ℝ} {M : ι → ι → ℝ} (p : ∀ i j, HI μ (fun x => f x*(u i x*v j x)) (M i j)) (c d : ι → ℝ) :
    HI μ (fun x => f x*((∑ i, c i*u i x)*(∑ i, d i*v i x))) (∑ i, ∑ j, c i*d j*M i j) :=
  (HI.sum fun i => HI.sum fun j => (p i j).mul (c i*d j)).c (fun x => by rw [sum_mul_sum]; simp only [mul_sum]; congr! 2; ring) rfl
end HIs
macro "sc " i:ident : tactic => `(tactic| refine Finset.sum_congr rfl fun $i _ => ?_)
lemma nsq (x : Space) : ‖x‖^2=∑ k, x k^2 := by simp [EuclideanSpace.norm_sq_eq]
def G (s : ℝ) (x : Space) := ∏ k, g s (x k)
lemma G0 (s x) : 0≤G s x := by unfold G g; /-> ⊢ 0 ≤ ∏ k, rexp (-x.ofLp k ^ 2 / s) / √(π * s) -/ positivity
@[fun_prop] lemma Gm : Measurable (fun p : ℝ × Space => G p.1 p.2) := by unfold G g; /-> ⊢ Measurable fun p => ∏ k, rexp (-p.2.ofLp k ^ 2 / p.1) / √(π * p.1) -/ fun_prop
@[fun_prop] lemma Gd (s) : ContDiff ℝ (⊤:ℕ∞) (G s) := by unfold G g; simp only [Fin.prod_univ_three]; /-> ⊢ ContDiff ℝ ↑⊤ fun x => rexp (-x.ofLp 0 ^ 2 / s) / √(π * s) * (rexp (-x.ofLp 1 ^ 2 / s) / √(π * s)) * (rexp (-x.ofLp 2 ^ 2 / s) / √(π * s)) -/ fun_prop
def H (s : ℝ) (x : Space) := π*∫ t in Set.Ioi 0, G (s+t) x
lemma H0 (s x) : 0≤H s x := mul_nonneg pi_pos.le (integral_nonneg fun _ => G0 _ _)
section Ga
variable {s t : ℝ}
lemma ge (s x) : g s x=(√(π*s))⁻¹*exp (-s⁻¹*x^2) := by unfold g; ring_nf
lemma g1 (hs : 0< s) : HI volume (g s) 1 := by
  refine .ne ?_ one_ne_zero
  --> ⊢ ∫ (x : ℝ), g s x = 1
  simp only [ge,integral_const_mul,integral_gaussian,div_inv_eq_mul]; /-> ⊢ (√(π * s))⁻¹ * √(π * s) = 1 -/ field_simp
lemma G1 (hs : 0< s) (A : Space) : HI volume (fun x => G s (x-A)) 1 := (HI.sp fun k => (g1 hs).sh (A k)).c (fun _ => rfl) (by simp)
def mid (s t : ℝ) (A B : Space) : Space := WithLp.toLp 2 fun k => (t*A k+s*B k)/(s+t)
lemma Gp (hs : 0< s) (ht : 0<t) (A B x) : G s (x-A)*G t (x-B)=G (s+t) (A-B)*G (s*t/(s+t)) (x-mid s t A B) := by
  simp only [G,← prod_mul_distrib]; refine prod_congr rfl fun k _ => ?_
  --> k : Fin 3;  x✝ : k ∈ univ
  --> ⊢ g s ((x - A).ofLp k) * g t ((x - B).ofLp k) = g (s + t) ((A - B).ofLp k) * g (s * t / (s + t)) ((x - mid s t A B).ofLp k)
  simp only [g,div_mul_div_comm,← exp_add,mid,PiLp.sub_apply]
  --> ⊢ rexp (-(x.ofLp k - A.ofLp k) ^ 2 / s + -(x.ofLp k - B.ofLp k) ^ 2 / t) / (√(π * s) * √(π * t)) = rexp (-(A.ofLp k - B.ofLp k) ^ 2 / (s + t) + -(x.ofLp k - (t * A.ofLp k + s * B.ofLp k) / (s + t)) ^ 2 / (s * t / (s + t))) / (√(π * (s + t)) * √(π * (s * t / (s + t))))
  rw [← sqrt_mul (by positivity),← sqrt_mul (by positivity)]
  --> ⊢ … / √(π * s * (π * t)) = … / √(π * (s + t) * (π * (s * t / (s + t))))
  congr 2 <;> field_simp <;> ring
lemma Gc (hs : 0< s) (ht : 0<t) (A B) : HI volume (fun x => G s (x-A)*G t (x-B)) (G (s+t) (A-B)) :=
  ((G1 (by positivity) _).mul _).c (fun x => (Gp hs ht A B x).symm) (mul_one _)
lemma Ge (s x) : G s x=exp (-‖x‖^2/s)/√(π*s)^3 := by
  simp only [G,g,nsq,Fin.prod_univ_three,Fin.sum_univ_three,div_mul_div_comm,← exp_add]; /-> ⊢ rexp (-x.ofLp 0 ^ 2 / s + -x.ofLp 1 ^ 2 / s + -x.ofLp 2 ^ 2 / s) / (√(π * s) * √(π * s) * √(π * s)) = rexp (-(x.ofLp 0 ^ 2 + x.ofLp 1 ^ 2 + x.ofLp 2 ^ 2) / s) / √(π * s) ^ 3 -/ ring_nf
lemma Ht (hs : 0≤ s) (x) : H s x=2/√π*∫ t in Set.Ioi 0 ∩ {t | s*t^2<1}, exp (-‖x‖^2*t^2) := by
  have e : ∫ t in Set.Ioi 0, G (s+t) x = ∫ t in Set.Ioi 0, (Set.Ioi s).indicator (G · x) t := by
    rw [setIntegral_indicator measurableSet_Ioi,Set.Ioi_inter_Ioi,max_eq_right hs]
    --> ⊢ ∫ (t : ℝ) in Set.Ioi 0, G (s + t) x = ∫ (x_1 : ℝ) in Set.Ioi s, G x_1 x
    simpa using (measurePreserving_add_left volume s).setIntegral_preimage_emb (measurableEmbedding_addLeft s) (G · x) (Set.Ioi s)
  rw [H,e,← integral_comp_rpow_Ioi _ (p:= -2) (by norm_num),← setIntegral_indicator (measurableSet_lt (by fun_prop) (by fun_prop)),← integral_const_mul,← integral_const_mul]
  --> ⊢ ∫ (a : ℝ) in Set.Ioi 0, π * (|(-2)| * a ^ (-2 - 1)) • (Set.Ioi s).indicator (fun x_1 => G x_1 x) (a ^ (-2)) = ∫ (a : ℝ) in Set.Ioi 0, 2 / √π * {a | s * a ^ 2 < 1}.indicator (fun t => rexp (-‖x‖ ^ 2 * t ^ 2)) a
  refine setIntegral_congr_fun measurableSet_Ioi fun t (ht : 0<t) => ?_
  --> t : ℝ;  ht : 0 < t
  --> ⊢ π * (|(-2)| * t ^ (-2 - 1)) • (Set.Ioi s).indicator (fun x_1 => G x_1 x) (t ^ (-2)) = 2 / √π * {a | s * a ^ 2 < 1}.indicator (fun t => rexp (-‖x‖ ^ 2 * t ^ 2)) t
  have a : t^(-2:ℝ)=1/t^2 := by simp [rpow_neg ht.le]
  have b : t^(-2-1:ℝ)=1/t^2/t := by rw [rpow_sub_one ht.ne',a]
  simp only [a,b,Set.indicator,Set.mem_Ioi,Set.mem_setOf_eq,lt_div_iff₀ (pow_pos ht 2)]
  --> ⊢ (π * (|(-2)| * (1 / t ^ 2 / t)) • if s * t ^ 2 < 1 then G (1 / t ^ 2) x else 0) = 2 / √π * if s * t ^ 2 < 1 then rexp (-‖x‖ ^ 2 * t ^ 2) else 0
  split_ifs
  --> h✝ : s * t ^ 2 < 1
  --> ⊢ π * (|(-2)| * (1 / t ^ 2 / t)) • G (1 / t ^ 2) x = 2 / √π * rexp (-‖x‖ ^ 2 * t ^ 2)
  · simp [Ge,sqrt_mul pi_pos.le,sqrt_sq ht.le]; field_simp; /-> ⊢ π = √π ^ 2 -/ simp [pi_pos.le]
  --> h✝ : ¬s * t ^ 2 < 1  ⊢ π * (|(-2)| * (1 / t ^ 2 / t)) • 0 = 2 / √π * 0
  · simp
lemma Hz (x) : H 0 x=1/‖x‖ := by
  rw [Ht le_rfl]; simp only [zero_mul,zero_lt_one,Set.setOf_true,Set.inter_univ,integral_gaussian_Ioi]
  --> ⊢ 2 / √π * (√(π / ‖x‖ ^ 2) / 2) = 1 / ‖x‖
  rw [sqrt_div pi_pos.le,sqrt_sq (norm_nonneg _)]; /-> ⊢ 2 / √π * (√π / ‖x‖ / 2) = 1 / ‖x‖ -/ field_simp
lemma Kt (hs : 0< s) (d) : K s d=2/√π*∫ t in 0..1/√s, exp (-d*t^2) := by
  have := intervalIntegral.integral_comp_div (a:=0) (b:=1) (fun t => exp (-d*t^2)) (sqrt_pos.2 hs).ne'
  --> this : ∫ (x : ℝ) in 0..1, rexp (-d * (x / √s) ^ 2) = √s • ∫ (x : ℝ) in 0 / √s..1 / √s, rexp (-d * x ^ 2)
  have e : boys 0 (d/s)=∫ t in (0:ℝ)..1, exp (-d*(t/√s)^2) := by
    unfold boys; congr 1; ext t; rw [div_pow,sq_sqrt hs.le]; /-> t : ℝ  ⊢ t ^ (2 * 0) * rexp (-(d / s) * t ^ 2) = rexp (-d * (t ^ 2 / s)) -/ ring_nf
  rw [K,e,this,zero_div,smul_eq_mul]; /-> ⊢ 2 / √π / √s * (√s * ∫ (x : ℝ) in 0..1 / √s, rexp (-d * x ^ 2)) = … -/ field_simp
lemma HK (hs : 0< s) (x) : H s x=K s (‖x‖^2) := by
  rw [Ht hs.le,Kt hs,intervalIntegral.integral_of_le (by positivity),integral_Ioc_eq_integral_Ioo]
  --> ⊢ 2 / √π * ∫ (t : ℝ) in Set.Ioi 0 ∩ {t | s * t ^ 2 < 1}, rexp (-‖x‖ ^ 2 * t ^ 2) = 2 / √π * ∫ (t : ℝ) in Set.Ioo 0 (1 / √s), rexp (-‖x‖ ^ 2 * t ^ 2) ∂volume
  congr 3; ext t; refine and_congr_right fun (h : 0<t) => ?_
  --> t : ℝ;  h : 0 < t  ⊢ t ∈ {t | s * t ^ 2 < 1} ↔ t < 1 / √s
  rw [lt_div_iff₀ (sqrt_pos.2 hs),← sq_lt_one_iff₀ (by positivity),mul_pow,sq_sqrt hs.le,mul_comm]; /-> ⊢ t ∈ {t | s * t ^ 2 < 1} ↔ s * t ^ 2 < 1 -/ rfl
lemma Kp (hs : 0< s) (d) : 0<K s d := by
  rw [Kt hs]; exact mul_pos (by positivity) (intervalIntegral.intervalIntegral_pos_of_pos (Continuous.intervalIntegrable (by fun_prop) _ _) (fun _ => exp_pos _) (by positivity))
lemma Hle (hs : 0< s) {x} (h : x≠0) : H s x≤1/‖x‖ := by
  rw [← Hz,Ht hs.le,Ht le_rfl]
  --> ⊢ 2 / √π * ∫ (t : ℝ) in Set.Ioi 0 ∩ {t | s * t ^ 2 < 1}, rexp (-‖x‖ ^ 2 * t ^ 2) ≤ 2 / √π * ∫ (t : ℝ) in Set.Ioi 0 ∩ {t | 0 * t ^ 2 < 1}, rexp (-‖x‖ ^ 2 * t ^ 2)
  exact mul_le_mul_of_nonneg_left (setIntegral_mono_set (integrable_exp_neg_mul_sq (by positivity)).integrableOn (.of_forall fun _ => (exp_pos _).le) (.of_forall fun t h => ⟨h.1,by simp⟩)) (by positivity)
lemma Hi (hs : 0< s) (x) : HI (volume.restrict (Set.Ioi 0)) (fun t => π*G (s+t) x) (H s x) := .ne (integral_const_mul _ _) (by rw [HK hs]; /-> ⊢ K s (‖x‖ ^ 2) ≠ 0 -/ exact (Kp hs _).ne')
lemma Hs (s A B) : H s (A-B)=H s (B-A) := by simp only [H,Ge,norm_sub_rev]
lemma GH (hs : 0< s) (ht : 0≤t) (A B) : HI volume (fun x => G s (x-A)*H t (x-B)) (H (s+t) (A-B)) := by
  have p := (Hi (s:=s+t) (by positivity) (A-B)).ton (ν:=volume) (fun z : ℝ × Space => G s (z.2-A)*(π*G (t+z.1) (z.2-B))) (by unfold G g; fun_prop) (fun _ => by unfold G g; /-> x✝ : ℝ × Space  ⊢ 0 ≤ (∏ k, rexp (-(x✝.2 - A).ofLp k ^ 2 / s) / √(π * s)) * (π * ∏ k, rexp (-(x✝.2 - B).ofLp k ^ 2 / (t + x✝.1)) / √(π * (t + x✝.1))) -/ positivity)
    (ae_restrict_of_forall_mem measurableSet_Ioi fun u (h : 0<u) => ((Gc hs (t:=t+u) (by positivity) A B).mul π).c (fun _ => by ring) (by rw [add_assoc]))
  --> p : HI ((volume.restrict (Set.Ioi 0)).prod volume) (fun z => G s (z.2 - A) * (π * G (t + z.1) (z.2 - B))) (H (s + t) (A - B))
  have q := HI.mk p.i.integral_prod_right ((integral_prod_symm _ p.i).symm.trans p.e)
  --> q : HI volume (fun y => ∫ (x : ℝ) in Set.Ioi 0, G s ((x, y).2 - A) * (π * G (t + (x, y).1) ((x, y).2 - B))) (H (s + t) (A - B))
  exact q.c (fun _ => by simp only [integral_const_mul,H]) rfl
lemma GV (hs : 0< s) (A B) : HI volume (fun x => 1/‖x-B‖*G s (x-A)) (H s (A-B)) := (GH hs le_rfl A B).c (fun _ => by rw [Hz,mul_comm]) (by simp)
lemma GE2 (hs : 0< s) (ht : 0<t) (A B) : HI volume (fun z : Space × Space => 1/‖z.1-z.2‖*(G s (z.1-A)*G t (z.2-B))) (H (s+t) (A-B)) :=
  (GH hs ht.le A B).ton _ (by unfold G g; fun_prop) (fun _ => by unfold G g; positivity) (.of_forall fun x => ((GV ht B x).mul (G s (x-A))).c (fun y => by rw [norm_sub_rev]; ring) (by rw [Hs]))
lemma Hpsd {ι} [Fintype ι] (s c : ι → ℝ) (A : ι → Space) (h : ∀ i, 0< s i) : 0≤∑ i, ∑ j, c i*c j*H (s i+s j) (A i-A j) := by
  rw [← (HI.sum fun i => HI.sum fun j => (Hi (add_pos (h i) (h j)) (A i-A j)).mul (c i*c j)).e]
  --> ⊢ 0 ≤ ∫ (x : ℝ) in Set.Ioi 0, ∑ i, ∑ i_1, c i * c i_1 * (π * G (s i + s i_1 + x) (A i - A i_1))
  refine setIntegral_nonneg measurableSet_Ioi fun t (ht : 0<t) => ?_
  --> t : ℝ;  ht : 0 < t  ⊢ 0 ≤ ∑ i, ∑ i_1, c i * c i_1 * (π * G (s i + s i_1 + t) (A i - A i_1))
  have p i := add_pos (h i) (half_pos ht)
  --> p : ∀ (i : ι), 0 < s i + t / 2
  have := (HI.bil (fun i j => (Gc (p i) (p j) (A i) (A j)).mul π) c c).pos fun _ => mul_nonneg pi_pos.le (mul_self_nonneg _)
  --> this : 0 ≤ ∑ i, ∑ j, c i * c j * (π * G (s i + t / 2 + (s j + t / 2)) (A i - A j))
  refine this.trans_eq ?_
  --> ⊢ ∑ i, ∑ j, c i * c j * (π * G (s i + t / 2 + (s j + t / 2)) (A i - A j)) = …
  sc i; sc j; congr 3; /-> i : ι;  x✝¹ : i ∈ univ;  j : ι;  x✝ : j ∈ univ  ⊢ s i + t / 2 + (s j + t / 2) = s i + s j + t -/ ring
lemma gd (s x) : HasDerivAt (g s) (-2/s*x*g s x) x :=
  ((((hasDerivAt_pow 2 x).fun_neg.div_const s).exp).div_const (√(π*s))).congr_deriv (by simp [g]; /-> ⊢ rexp (-x ^ 2 / s) * (-(2 * x) / s) / √(π * s) = -2 / s * x * (rexp (-x ^ 2 / s) / √(π * s)) -/ ring)
lemma g2 (hs : 0< s) (a b) : HI volume (fun x => (x+a)*(x+b)*g s x) (s/2+a*b) := by
  have p (n : ℕ) : Integrable (fun x => x^n*g s x) :=
    ((integrable_rpow_mul_exp_neg_mul_sq (inv_pos.2 hs) (s:=n) (by linarith [n.cast_nonneg (α:=ℝ)])).const_mul (√(π*s))⁻¹).congr (.of_forall fun x => by simp only [ge,rpow_natCast]; /-> n : ℕ;  x : ℝ  ⊢ (√(π * s))⁻¹ * (x ^ n * rexp (-s⁻¹ * x ^ 2)) = x ^ n * ((√(π * s))⁻¹ * rexp (-s⁻¹ * x ^ 2)) -/ ring)
  have q := (((hI (p 2)).add ((hI (p 1)).mul (a+b))).sub ((g1 hs).mul (s/2))).i
  --> q : Integrable (fun x => x ^ 2 * g s x + (a + b) * (x ^ 1 * g s x) - s / 2 * g s x) volume
  have e := integral_eq_zero_of_hasDerivAt_of_integrable (fun x => ((((hasDerivAt_pow 1 x).fun_mul (gd s x)).fun_add ((gd s x).const_mul (a+b))).const_mul (-s/2)).congr_deriv (by simp; field_simp; ring)) q (((hI (p 1)).add ((g1 hs).mul (a+b))).mul (-s/2)).i
  --> e : ∫ (x : ℝ), x ^ 2 * g s x + (a + b) * (x ^ 1 * g s x) - s / 2 * g s x = 0
  exact ((HI.mk q e).add ((g1 hs).mul (s/2+a*b))).c (fun _ => by ring) (by ring)
lemma pone {ι} [Fintype ι] [DecidableEq ι] (k : ι) (a b : ι → ℝ) : ∏ i, (if i=k then a i else 1)*b i=a k*∏ i, b i := by rw [prod_mul_distrib]; /-> ⊢ (∏ x, if x = k then a x else 1) * ∏ x, b x = a k * ∏ i, b i -/ simp
lemma G2 (hs : 0< s) (A : Space) (k a b) : HI volume (fun x : Space => (x k-a)*(x k-b)*G s (x-A)) (s/2+(A k-a)*(A k-b)) := by
  have p i : HI volume (fun x => (if i=k then (x-a)*(x-b) else 1)*g s (x-A i)) (if i=k then s/2+(A i-a)*(A i-b) else 1) := by
    split_ifs
    --> h✝ : i = k
    --> ⊢ HI volume (fun x => (x - a) * (x - b) * g s (x - A.ofLp i)) (s / 2 + (A.ofLp i - a) * (A.ofLp i - b))
    · exact ((g2 hs (A i-a) (A i-b)).sh (A i)).c (fun _ => by ring) rfl
    --> h✝ : ¬i = k  ⊢ HI volume (fun x => 1 * g s (x - A.ofLp i)) 1
    · simpa using (g1 hs).sh (A i)
  exact (HI.sp p).c (fun x => pone k _ _) (by simp)
lemma gI (hs : 0< s) (c a b : ℝ) (h : a≤b) : HI volume ((Set.Icc a b).indicator fun x => g s (x-c)) ((erf ((b-c)/√s)-erf ((a-c)/√s))/2) := by
  refine HI.ind ⟨Continuous.integrableOn_Icc (by unfold g; fun_prop),?_⟩ measurableSet_Icc
  --> ⊢ ∫ (x : ℝ) in Set.Icc a b, g s (x - c) = (erf ((b - c) / √s) - erf ((a - c) / √s)) / 2
  have e x : g s x=exp (-(x/√s)^2)/(√π*√s) := by rw [g,div_pow,sq_sqrt hs.le,neg_div,sqrt_mul pi_pos.le]
  have C : Continuous fun t => exp (-t^2) := by fun_prop
  rw [integral_Icc_eq_integral_Ioc,← intervalIntegral.integral_of_le h,intervalIntegral.integral_comp_sub_right]
  --> ⊢ ∫ (x : ℝ) in a - c..b - c, g s x = (erf ((b - c) / √s) - erf ((a - c) / √s)) / 2
  simp only [e,Numerics.erf,intervalIntegral.integral_div]
  rw [intervalIntegral.integral_comp_div (fun t => exp (-t^2)) (sqrt_pos.2 hs).ne',← mul_sub,intervalIntegral.integral_interval_sub_left (C.intervalIntegrable _ _) (C.intervalIntegrable _ _),smul_eq_mul]; /-> ⊢ (√s * ∫ (x : ℝ) in (a - c) / √s..(b - c) / √s, rexp (-x ^ 2)) / (√π * √s) = (2 / √π * ∫ (x : ℝ) in (a - c) / √s..(b - c) / √s, rexp (-x ^ 2)) / 2 -/ field_simp
end Ga
abbrev Cf := Fin 41 → Space
abbrev ee (k : Fin 3) : Space := EuclideanSpace.single k 1
lemma lineD {E} [NormedAddCommGroup E] [NormedSpace ℝ E] {f : E → ℝ} (h : ContDiff ℝ (⊤:ℕ∞) f) (x v : E) : HasDerivAt (fun t : ℝ => f (x+t•v)) (fderiv ℝ f x v) 0 :=
  (h.differentiable (by simp) x).hasFDerivAt.hasLineDerivAt v
lemma pairI (f : Fin 41 → Space → ℝ) (a : Fin 41 → ℝ) (p : ∀ k, HI volume (f k) (a k)) (w : Space → Space → ℝ) {i j} (h : j≠i) {W}
    (q : HI volume (fun z : Space × Space => w z.1 z.2*(f i z.1*f j z.2)) W) :
    HI volume (fun x : Cf => w (x i) (x j)*∏ k, f k (x k)) (W*∏ k, if k=i ∨ k=j then 1 else a k) := by
  obtain ⟨j,rfl⟩ := Fin.exists_succAbove_eq h
  --> j : Fin 40;  h : i.succAbove j ≠ i
  --> q : HI volume (fun z => w z.1 z.2 * (f i z.1 * f (i.succAbove j) z.2)) W
  --> ⊢ HI volume (fun x => w (x i) (x (i.succAbove j)) * ∏ k, f k (x k)) (W * ∏ k, if k = i ∨ k = i.succAbove j then 1 else a k)
  have A := (q.prod (HI.pi fun k : Fin 39 => p (i.succAbove (j.succAbove k)))).mp (measurePreserving_prodAssoc volume volume volume).symm
  --> A : HI (volume.prod (volume.prod volume)) (fun y => w (MeasurableEquiv.prodAssoc.symm y).1.1 (MeasurableEquiv.prodAssoc.symm y).1.2 * (f i (MeasurableEquiv.prodAssoc.symm y).1.1 * f (i.succAbove j) (MeasurableEquiv.prodAssoc.symm y).1.2) * ∏ i_1, f (i.succAbove (j.succAbove i_1)) ((MeasurableEquiv.prodAssoc.symm y).2 i_1)) (W * ∏ i_1, a (i.succAbove (j.succAbove i_1)))
  have B := A.mp (e:=(MeasurableEquiv.refl Space).prodCongr (MeasurableEquiv.piFinSuccAbove (fun _ => Space) j)) ((MeasurePreserving.id volume).prod (volume_preserving_piFinSuccAbove (fun _ => Space) j))
  refine (B.mp (volume_preserving_piFinSuccAbove (fun _ => Space) i)).c (fun x => ?_) ?_
  --> x : Fin (40 + 1) → Space  ⊢ (long)
  · rw [Fin.prod_univ_succAbove _ i,Fin.prod_univ_succAbove _ j]; simp only [mul_assoc]; rfl
  --> ⊢ W * ∏ i_1, a (i.succAbove (j.succAbove i_1)) = W * ∏ k, if k = i ∨ k = i.succAbove j then 1 else a k
  · rw [Fin.prod_univ_succAbove _ i,Fin.prod_univ_succAbove _ j]; /-> ⊢ … = W * ((if i = i ∨ i = i.succAbove j then 1 else a i) * ((if i.succAbove j = i ∨ i.succAbove j = i.succAbove j then 1 else a (i.succAbove j)) * ∏ i_1, if i.succAbove (j.succAbove i_1) = i ∨ i.succAbove (j.succAbove i_1) = i.succAbove j then 1 else a (i.succAbove (j.succAbove i_1)))) -/ simp
def Nu (a : ℕ) : Space := !₂[0,0,if a=0 then -1.753 else 2.475]
def att (x : Space) := 24/‖x-Nu 0‖+17/‖x-Nu 1‖
def rep (x : Cf) := ∑ i, ∑ j, if j=i then 0 else 1/‖x i-x j‖
lemma coul (x : Cf) : coulomb nuclei x=1/2*rep x-∑ i, att (x i) := by
  rw [coulomb,sum_sub_distrib]; refine congrArg₂ _ ?_ (by simp [nuclei,att,Nu])
  --> ⊢ ∑ x_1, ∑ j < x_1, 1 / ‖x x_1 - x j‖ = 1 / 2 * rep x
  have e (i j) : (if j=i then 0 else 1/‖x i-x j‖)=(if j< i then 1/‖x i-x j‖ else 0)+(if i<j then 1/‖x j-x i‖ else 0) := by
    rw [norm_sub_rev (x j)]; /-> ⊢ … = … + if i < j then 1 / ‖x i - x j‖ else 0 -/ split_ifs <;> first | omega | simp
  simp only [rep,e,sum_add_distrib]; rw [sum_comm (f:=fun i j => if i<j then 1/‖x j-x i‖ else 0)]
  --> ⊢ ∑ x_1, ∑ j < x_1, 1 / ‖x x_1 - x j‖ = 1 / 2 * ((∑ x_1, ∑ x_2, if x_2 < x_1 then 1 / ‖x x_1 - x x_2‖ else 0) + ∑ y, ∑ x_1, if x_1 < y then 1 / ‖x y - x x_1‖ else 0)
  simp only [← sum_filter,filter_gt_eq_Iio]; /-> ⊢ ∑ x_1, ∑ j < x_1, 1 / ‖x x_1 - x j‖ = 1 / 2 * (∑ x_1, ∑ j < x_1, 1 / ‖x x_1 - x j‖ + ∑ x_1, ∑ j < x_1, 1 / ‖x x_1 - x j‖) -/ ring
lemma Nud : ‖Nu 0-Nu 1‖=4.228 := by
  rw [← sq_eq_sq₀ (norm_nonneg _) (by norm_num),nsq]; simp [Nu,Fin.sum_univ_three]; /-> ⊢ (-1.753 - 2.475) ^ 2 = 4.228 ^ 2 -/ norm_num
lemma nrep : nuclearRepulsion nuclei=408/4.228 := by rw [← Nud]; /-> ⊢ nuclearRepulsion nuclei = 408 / ‖Nu 0 - Nu 1‖ -/ norm_num [nuclearRepulsion,nuclei,Nu]
lemma domI {E} [NormedAddCommGroup E] [MeasureSpace E] [BorelSpace E] {w p f : E → ℝ} (i : Integrable fun x => w x*p x) (c : Continuous p) (n : ∀ x, 0<p x) (d : Continuous f) (k : HasCompactSupport f) : Integrable fun x => w x*f x^2 := by
  have C : Continuous fun x => f x/p x*f x := (d.div c fun x => (n x).ne').mul d
  obtain ⟨M,h⟩ := C.bounded_above_of_compact_support k.mul_left
  exact (i.mul_bdd C.measurable.aestronglyMeasurable (.of_forall h)).congr (.of_forall fun x => by have := n x; field_simp)
lemma invI {f : Space → ℝ} (d : Continuous f) (k : HasCompactSupport f) (A) : Integrable fun x => 1/‖x-A‖*f x^2 :=
  domI (GV one_pos 0 A).i (by unfold G g; fun_prop) (fun _ => by unfold G g; positivity) d k
lemma coulI {f : Cf → ℝ} (d : Continuous f) (k : HasCompactSupport f) : (Integrable fun x => coulomb nuclei x*f x^2) ∧ ∀ i, Integrable fun x => att (x i)*f x^2 := by
  have P (w : Space → Space → ℝ) {i j : Fin 41} (h : j≠i) {W} q := domI (pairI _ _ (fun _ => G1 one_pos 0) w h (W:=W) q).i (by unfold G g; fun_prop) (fun _ => by unfold G g; positivity) d k
  --> P : ∀ (w : Space → Space → ℝ) {i j : Fin 41}, j ≠ i → ∀ {W : ℝ}, HI volume (fun z => w z.1 z.2 * (G 1 (z.1 - 0) * G 1 (z.2 - 0))) W → Integrable (fun x => w (x i) (x j) * f x ^ 2) volume
  have A i : Integrable fun x => att (x i)*f x^2 := by
    obtain ⟨j,h⟩ := exists_ne i
    --> j : Fin 41;  h : j ≠ i
    exact P (fun x _ => att x) h (((((GV one_pos 0 (Nu 0)).mul 24).add ((GV one_pos 0 (Nu 1)).mul 17)).prod (G1 one_pos 0)).c (fun _ => by unfold att; ring) rfl)
  have B i j : Integrable fun x : Cf => (if j=i then 0 else 1/‖x i-x j‖)*f x^2 := by
    split_ifs with h
    --> h : j = i  ⊢ Integrable (fun x => 0 * f x ^ 2) volume
    · simp
    --> h : ¬j = i  ⊢ Integrable (fun x => 1 / ‖x i - x j‖ * f x ^ 2) volume
    · exact P (fun x y => 1/‖x-y‖) h (GE2 one_pos one_pos 0 0)
  exact ⟨((((HI.sum fun i => HI.sum fun j => hI (B i j)).mul (1/2)).sub (HI.sum fun i => hI (A i))).c (fun x => by simp only [coul,rep,← sum_mul]; ring) rfl).i,A⟩
lemma sqI {E} [NormedAddCommGroup E] [MeasureSpace E] [BorelSpace E] [IsFiniteMeasureOnCompacts (volume : Measure E)] {f : E → ℝ} (d : Continuous f) (k : HasCompactSupport f) : Integrable fun x => f x^2 := by
  simp only [sq]; exact (d.mul d).integrable_of_hasCompactSupport k.mul_left
@[fun_prop] lemma dCont {E} [NormedAddCommGroup E] [NormedSpace ℝ E] {f : E → ℝ} (h : ContDiff ℝ (⊤:ℕ∞) f) : Continuous (fun x => fderiv ℝ f x) := h.continuous_fderiv (by simp)
lemma kinI {f : Cf → ℝ} (d : ContDiff ℝ (⊤:ℕ∞) f) (k : HasCompactSupport f) : Integrable (kinetic (fun _ => 1) f) :=
  integrable_finset_sum _ fun _ _ => integrable_finset_sum _ fun _ _ => (sqI ((dCont d).clm_apply continuous_const) (k.fderiv_apply ℝ _)).div_const _
abbrev Sy (up : ℕ) := (molecule 41 up nuclei).confine region
lemma LLp (k) : 1<LL k := by unfold LL; split_ifs <;> norm_num
lemma regi (x : Space) : x∈region ↔ ∀ k : Fin 3, |x k|<LL k := by simp [region,Fin.forall_fin_succ,LL]
lemma coord (x y : Space) (k) : |x k-y k|≤‖x-y‖ := PiLp.norm_apply_le (x-y) k

end PartA
section PartU
abbrev Pm := Equiv.Perm (Fin 41)
def SG : Subgroup Pm where
  carrier := {s | ∀ i, (s i).val/21=i.val/21}
  one_mem' := fun _ => rfl
  mul_mem' := fun a b i => (a _).trans (b i)
  inv_mem' := fun {s} h i => by simpa using (h (s⁻¹ i)).symm
@[irreducible] instance sgF : Fintype SG := Fintype.ofFinite _
def sg (s : SG) : ℝ := (Equiv.Perm.sign s.1 : ℤ)
lemma sgm (s t) : sg (s*t)=sg s*sg t := by simp [sg]
lemma sg2 (s) : sg s*sg s=1 := by unfold sg; rcases Int.units_eq_one_or (Equiv.Perm.sign s.1) with h|h <;> simp [h]
lemma swm {i j : Fin 41} (h : i.val/21=j.val/21) : Equiv.swap i j∈SG := fun k => by rw [Equiv.swap_apply_def]; /-> ⊢ ↑(if k = i then j else if k = j then i else k) / 21 = ↑k / 21 -/ split_ifs <;> simp_all
lemma sgs {i j : Fin 41} (h) (n : i≠j) : sg ⟨Equiv.swap i j,h⟩= -1 := by simp [sg,n]
def NG : ℝ := Fintype.card SG
lemma sumG (f : Fin 41 → ℝ) : ∑ i, ∑ s : SG, f (s.1 i)=NG*∑ i, f i := by rw [sum_comm]; /-> ⊢ ∑ y, ∑ x, f (↑y x) = NG * ∑ i, f i -/ simp [Equiv.sum_comp,NG]
def Sl (u : Fin 41 → Fin 41 → Space → ℝ) (x : Cf) := ∑ s : SG, sg s*∏ k, u k (s.1 k) (x k)
section Sla
variable {u : Fin 41 → Space → ℝ} (o : ∀ a b : Fin 41, a.val/21=b.val/21 → HI volume (fun x => u a x*u b x) (if a=b then 1 else 0))
include o
lemma sl1 (v : Fin 41 → Space → ℝ) (w : Space → ℝ) {M : Fin 41 → Fin 41 → ℝ} (m : ∀ a b, HI volume (fun x => w x*(v a x*v b x)) (M a b)) (i) :
    HI volume (fun x => w (x i)*Sl (fun k => if k=i then v else u) x^2) (∑ s : SG, M (s.1 i) (s.1 i)) := by
  have P (s t : SG) : HI volume (fun x : Cf => w (x i)*((∏ k, (if k=i then v else u) (s.1 k) (x k))*∏ k, (if k=i then v else u) (t.1 k) (x k))) (if s=t then M (s.1 i) (s.1 i) else 0) := by
    have p k : HI volume (fun x => (if k=i then w x else 1)*((if k=i then v else u) (s.1 k) x*(if k=i then v else u) (t.1 k) x)) (if k=i then M (s.1 k) (t.1 k) else if s.1 k=t.1 k then 1 else 0) := by
      by_cases h : k=i <;> simp only [h,if_true,if_false,one_mul]
      --> h : k = i  ⊢ HI volume (fun x => w x * (v (↑s i) x * v (↑t i) x)) (M (↑s i) (↑t i))
      exacts [m _ _,o _ _ ((s.2 k).trans (t.2 k).symm)]
    refine (HI.pi p).c (fun x => by rw [pone,prod_mul_distrib]) ?_
    --> ⊢ (∏ i_1, if i_1 = i then M (↑s i_1) (↑t i_1) else if ↑s i_1 = ↑t i_1 then 1 else 0) = if s = t then M (↑s i) (↑s i) else 0
    by_cases h : s=t
    --> h : s = t
    · simp [h]
    --> h : ¬s = t
    rw [if_neg h]; by_contra z
    --> z : ¬(∏ i_1, if i_1 = i then M (↑s i_1) (↑t i_1) else if ↑s i_1 = ↑t i_1 then 1 else 0) = 0  ⊢ False
    have e k (n : k≠i) : s.1 k=t.1 k := by simpa [n] using prod_ne_zero_iff.1 z k (mem_univ _)
    refine h (Subtype.ext (Equiv.ext fun k => ?_))
    --> k : Fin 41  ⊢ ↑s k = ↑t k
    obtain ⟨l,hl⟩ := t.1.surjective (s.1 k)
    --> l : Fin 41;  hl : ↑t l = ↑s k
    have : s.1 l=s.1 k → l=k := fun h => s.1.injective h; have := e l; have := e k
    --> this✝ : l ≠ i → ↑s l = ↑t l;  this : k ≠ i → ↑s k = ↑t k
    clear p z o m e; grind
  exact (HI.bil P sg sg).c (fun x => by rw [sq]; rfl) (by simp [sg2])
lemma sl2 (w : Space → Space → ℝ) {W : Fin 41 → Fin 41 → Fin 41 → Fin 41 → ℝ}
    (m : ∀ a b c d, HI volume (fun z : Space × Space => w z.1 z.2*((u a z.1*u b z.1)*(u c z.2*u d z.2))) (W a b c d)) :
    HI volume (fun x : Cf => (∑ i, ∑ j, if j=i then 0 else w (x i) (x j))*Sl (fun _ => u) x^2) (NG*∑ a, ∑ b, (W a a b b-if a.val/21=b.val/21 then W a b b a else 0)) := by
  let F (a b : Fin 41) := W a a b b-if a.val/21=b.val/21 then W a b b a else 0
  have Q i j : HI volume (fun x : Cf => (if j=i then 0 else w (x i) (x j))*Sl (fun _ => u) x^2) (∑ s : SG, F (s.1 i) (s.1 j)) := by
    split_ifs with h
    --> h : j = i  ⊢ HI volume (fun x => 0 * Sl (fun x => u) x ^ 2) (∑ s, F (↑s i) (↑s j))
    · constructor <;> simp [h,F]
    --> h : ¬j = i  ⊢ HI volume (fun x => w (x i) (x j) * Sl (fun x => u) x ^ 2) (∑ s, F (↑s i) (↑s j))
    have P (s t : SG) := pairI _ _ (fun k => o _ _ ((s.2 k).trans (t.2 k).symm)) w h (m _ _ _ _)
    --> P : ∀ (s t : ↥SG), HI volume (fun x => w (x i) (x j) * ∏ k, u (↑s k) (x k) * u (↑t k) (x k)) (W (↑s i) (↑t i) (↑s j) (↑t j) * ∏ k, if k = i ∨ k = j then 1 else if ↑s k = ↑t k then 1 else 0)
    simp only [prod_mul_distrib] at P
    --> P : ∀ (s t : ↥SG), HI volume (fun x => w (x i) (x j) * ((∏ x_1, u (↑s x_1) (x x_1)) * ∏ x_1, u (↑t x_1) (x x_1))) …
    refine (HI.bil P sg sg).c (fun x => by rw [sq]; rfl) ?_
    --> ⊢ ∑ i_1, ∑ j_1, sg i_1 * sg j_1 * (W (↑i_1 i) (↑j_1 i) (↑i_1 j) (↑j_1 j) * ∏ k, if k = i ∨ k = j then 1 else if ↑i_1 k = ↑j_1 k then 1 else 0) = ∑ s, F (↑s i) (↑s j)
    clear P m o
    sc s; rw [← Equiv.sum_comp (Equiv.mulLeft s)]
    --> s : ↥SG;  x✝ : s ∈ univ
    --> ⊢ ∑ i_1, sg s * sg ((Equiv.mulLeft s) i_1) * (W (↑s i) (↑((Equiv.mulLeft s) i_1) i) (↑s j) (↑((Equiv.mulLeft s) i_1) j) * ∏ k, if k = i ∨ k = j then 1 else if ↑s k = ↑((Equiv.mulLeft s) i_1) k then 1 else 0) = F (↑s i) (↑s j)
    have e (t : SG) : (∏ k, if k=i ∨ k=j then (1:ℝ) else if s.1 k=(s*t).1 k then 1 else 0)=(if t=1 then 1 else 0)+(if t.1=Equiv.swap i j then 1 else 0) := by
      by_cases a : t=1
      --> a : t = 1
      · have : (1:Pm)≠Equiv.swap i j := fun e => h (Equiv.swap_eq_one_iff.1 e.symm).symm
        simp [a,this]
      --> a : ¬t = 1
      by_cases b : t.1=Equiv.swap i j
      --> b : ↑t = Equiv.swap i j
      · rw [if_neg a,if_pos b,zero_add]; refine prod_eq_one fun k _ => ?_
        --> k : Fin 41;  x✝ : k ∈ univ  ⊢ (if k = i ∨ k = j then 1 else if ↑s k = ↑(s * t) k then 1 else 0) = 1
        by_cases k=i <;> by_cases k=j <;> simp [*,Equiv.swap_apply_def]
      --> b : ¬↑t = Equiv.swap i j
      rw [if_neg a,if_neg b,zero_add]; by_contra z
      --> z : ¬(∏ k, if k = i ∨ k = j then 1 else if ↑s k = ↑(s * t) k then 1 else 0) = 0  ⊢ False
      have e k (n : k≠i) (n' : k≠j) : k=t.1 k := by simpa [n,n'] using prod_ne_zero_iff.1 z k (mem_univ _)
      clear z
      have r k (hk : k=i ∨ k=j) : t.1 k=i ∨ t.1 k=j := by
        by_contra! n; have := t.1.injective (e _ n.1 n.2); /-> n : ↑t k ≠ i ∧ ↑t k ≠ j;  this : k = ↑t k  ⊢ False -/ omega
      have ri := r i (.inl rfl); have rj := r j (.inr rfl); have n := t.1.injective.ne h
      --> ri : ↑t i = i ∨ ↑t i = j;  rj : ↑t j = i ∨ ↑t j = j;  n : ↑t j ≠ ↑t i
      rcases ri with q|q
      --> q : ↑t i = i
      · refine a (Subtype.ext (Equiv.ext fun k => ?_)); change t.1 k=k; have := e k; clear e r; /-> k : Fin 41;  this : k ≠ i → k ≠ j → k = ↑t k -/ grind
      --> q : ↑t i = j
      · refine b (Equiv.ext fun k => ?_); rw [Equiv.swap_apply_def]; have := e k; clear e r; /-> k : Fin 41;  this : k ≠ i → k ≠ j → k = ↑t k  ⊢ ↑t k = if k = i then j else if k = j then i else k -/ grind
    simp only [show ∀ t, Equiv.mulLeft s t=s*t from fun t => congrFun (Equiv.coe_mulLeft s) t]
    --> ⊢ ∑ x, sg s * sg (s * x) * (W (↑s i) (↑(s * x) i) (↑s j) (↑(s * x) j) * ∏ x_1, if x_1 = i ∨ x_1 = j then 1 else if ↑s x_1 = ↑(s * x) x_1 then 1 else 0) = F (↑s i) (↑s j)
    simp only [e,sgm,← mul_assoc,sg2,one_mul,mul_add,sum_add_distrib,F,s.2 i,s.2 j]
    --> ⊢ ((∑ x, sg x * … * if x = 1 then 1 else 0) + ∑ x, sg x * W (↑s i) (↑(s * x) i) (↑s j) (↑(s * x) j) * if ↑x = Equiv.swap i j then 1 else 0) = W (↑s i) (↑s i) (↑s j) (↑s j) - if ↑i / 21 = ↑j / 21 then W (↑s i) (↑s j) (↑s j) (↑s i) else 0
    by_cases q : i.val/21=j.val/21
    --> q : ↑i / 21 = ↑j / 21
    · have e (t : SG) : t.1=Equiv.swap i j ↔ t=⟨_,swm q⟩ := by rw [Subtype.ext_iff]
      --> e : ∀ (t : ↥SG), ↑t = Equiv.swap i j ↔ t = ⟨Equiv.swap i j, ⋯⟩
      simp [e,q,sg,Ne.symm h,sub_eq_add_neg]
    --> q : ¬↑i / 21 = ↑j / 21
    · have e (t : SG) : t.1≠Equiv.swap i j := fun e => q (by simpa [e] using t.2 j)
      simp [e,q,sg]
  --> Q : ∀ (i j : Fin 41), HI volume (fun x => (if j = i then 0 else w (x i) (x j)) * Sl (fun x => u) x ^ 2) (∑ s, F (↑s i) (↑s j))
  refine (HI.sum fun i => HI.sum (Q i)).c (fun _ => by simp only [sum_mul]) ?_
  --> ⊢ ∑ i, ∑ i_1, ∑ s, F (↑s i) (↑s i_1) = NG * ∑ a, ∑ b, (W a a b b - if ↑a / 21 = ↑b / 21 then W a b b a else 0)
  rw [← sumG]; sc i; rw [sum_comm]; sc s; /-> i : Fin 41;  x✝¹ : i ∈ univ;  s : ↥SG;  x✝ : s ∈ univ  ⊢ ∑ x, F (↑s i) (↑s x) = ∑ b, (W (↑s i) (↑s i) b b - if ↑(↑s i) / 21 = ↑b / 21 then W (↑s i) b b (↑s i) else 0) -/ exact Equiv.sum_comp s.1 (F _)
end Sla
lemma slP (u) : Pauli 21 (Sl fun _ => u) := by
  intro i j n h x
  --> i j : Fin 41;  n : i ≠ j;  h : ↑i < 21 ↔ ↑j < 21;  x : Fin 41 → Space
  --> ⊢ Sl (fun x => u) (x ∘ ⇑(Equiv.swap i j)) = -Sl (fun x => u) x
  have q : i.val/21=j.val/21 := by omega
  unfold Sl; rw [← Equiv.sum_comp (Equiv.mulRight (⟨_,swm q⟩ : SG)),← sum_neg_distrib]; sc s
  --> s : ↥SG;  x✝ : s ∈ univ
  --> ⊢ sg ((Equiv.mulRight ⟨Equiv.swap i j, ⋯⟩) s) * ∏ k, (fun x => u) k (↑((Equiv.mulRight ⟨Equiv.swap i j, ⋯⟩) s) k) ((x ∘ ⇑(Equiv.swap i j)) k) = -(sg s * ∏ k, (fun x => u) k (↑s k) (x k))
  rw [← Equiv.prod_comp (Equiv.swap i j)]; /-> ⊢ … * ∏ i_1, (fun x => u) ((Equiv.swap i j) i_1) (… ((Equiv.swap i j) i_1)) ((x ∘ ⇑(Equiv.swap i j)) ((Equiv.swap i j) i_1)) = … -/ simp [sgm,sgs _ n]
lemma slD (u v : Fin 41 → Space → ℝ) (e : Space) (h : ∀ a x, HasDerivAt (fun t : ℝ => u a (x+t•e)) (v a x) 0) (x : Cf) (i) :
    HasDerivAt (fun t : ℝ => Sl (fun _ => u) (x+t•(Pi.single i e : Cf))) (Sl (fun k => if k=i then v else u) x) 0 := by
  refine HasDerivAt.fun_sum fun s _ => HasDerivAt.const_mul _ ?_
  --> s : ↥SG;  x✝ : s ∈ univ
  --> ⊢ HasDerivAt (fun t => ∏ k, (fun x => u) k (↑s k) ((x + t • Pi.single i e) k)) (∏ k, (fun k => if k = i then v else u) k (↑s k) (x k)) 0
  simp only [Fin.prod_univ_succAbove _ i]
  --> ⊢ HasDerivAt (fun t => u (↑s i) ((x + t • Pi.single i e) i) * ∏ i_1, u (↑s (i.succAbove i_1)) ((x + t • Pi.single i e) (i.succAbove i_1))) ((if True then v else u) (↑s i) (x i) * ∏ i_1, (if i.succAbove i_1 = i then v else u) (↑s (i.succAbove i_1)) (x (i.succAbove i_1))) 0
  simpa using (h (s.1 i) (x i)).mul_const (∏ k, u (s.1 (i.succAbove k)) (x (i.succAbove k)))
def Inn (x : Space) := ∀ k : Fin 3, x k∈Set.Icc (-(LL k-0.25)) (LL k-0.25)
open Classical in
def tl (x : Space) : ℝ := if Inn x then 0 else 1
lemma tl0 (x) : 0≤tl x := by unfold tl; /-> ⊢ 0 ≤ if Inn x then 0 else 1 -/ split_ifs <;> norm_num
lemma tla (x) : tl x*att x≤41*tl x := by
  unfold tl; split_ifs with h
  --> h : Inn x  ⊢ 0 * att x ≤ 41 * 0
  · simp
  --> h : ¬Inn x  ⊢ 1 * att x ≤ 41 * 1
  have p a : 1≤‖x-Nu a‖ := by
    contrapose! h; intro k
    --> h : ‖x - Nu a‖ < 1;  k : Fin 3  ⊢ x.ofLp k ∈ Set.Icc (-(LL ↑k - 0.25)) (LL ↑k - 0.25)
    have q := abs_le.1 ((coord x (Nu a) k).trans h.le)
    --> q : -1 ≤ x.ofLp k - (Nu a).ofLp k ∧ x.ofLp k - (Nu a).ofLp k ≤ 1
    have : |Nu a k|≤LL k-2 := by unfold Nu; /-> ⊢ |!₂[0, 0, if a = 0 then -1.753 else 2.475].ofLp k| ≤ LL ↑k - 2 -/ split_ifs <;> fin_cases k <;> norm_num [LL,abs_le]
    rw [abs_le] at this; /-> this : -(LL ↑k - 2) ≤ (Nu a).ofLp k ∧ (Nu a).ofLp k ≤ LL ↑k - 2 -/ constructor <;> linarith
  unfold att; /-> ⊢ 1 * (24 / ‖x - Nu 0‖ + 17 / ‖x - Nu 1‖) ≤ 41 * 1 -/ linarith [div_le_self (a:=(24:ℝ)) (by norm_num) (p 0),div_le_self (a:=(17:ℝ)) (by norm_num) (p 1)]
lemma cut0 {E} [NormedAddCommGroup E] [NormedSpace ℝ E] [FiniteDimensional ℝ E] (S : Set E) (ne : S.Nonempty) : ∃ X : E → ℝ, ContDiff ℝ (⊤:ℕ∞) X ∧ (∀ x, 0≤X x ∧ X x≤1) ∧ (∀ x∈S, X x=1) ∧ (∀ x, X x≠0 → ∃ y∈S, dist x y<0.25) ∧ ∀ x y, X x≤X y+4.01*dist x y := by
  borelize E
  --> this✝¹ : MeasurableSpace E;  this✝ : BorelSpace E
  let μ : Measure E := Measure.addHaar
  let b : ContDiffBump (0:E) := ⟨0.00005,0.0001,by norm_num,by norm_num⟩
  let f x : ℝ := max 0 (min 1 (1.001-4.01*Metric.infDist x S))
  have c : Continuous f := by fun_prop
  let X := convolution (b.normed μ) f (ContinuousLinearMap.lsmul ℝ ℝ) μ
  have p x : HI μ (fun t => b.normed μ t*f (x-t)) (X x) := ⟨b.hasCompactSupport_normed.convolutionExists_left (ContinuousLinearMap.lsmul ℝ ℝ) b.continuous_normed c.locallyIntegrable x,rfl⟩
  have q : HI μ (b.normed μ) 1 := ⟨b.integrable_normed,b.integral_normed⟩
  have n := b.nonneg_normed (μ:=μ)
  --> n : ∀ (x : E), 0 ≤ b.normed μ x
  have k x v (h : ∀ y, dist y x<0.0001 → f y=v) : X x=v := by
    have e := h x (by norm_num)
    --> e : f x = v
    exact (b.normed_convolution_eq_right fun y hy => (h y hy).trans e.symm).trans e
  refine ⟨X,b.hasCompactSupport_normed.contDiff_convolution_left _ b.contDiff_normed c.locallyIntegrable,fun x => ⟨(p x).pos fun t => mul_nonneg (n t) (le_max_left _ _),(p x).le q fun t => mul_le_of_le_one_right (n t) (by simp [f])⟩,fun x h => k _ _ fun y hy => ?_,fun x h => ?_,fun x y => ?_⟩
  --> x : E;  h : x ∈ S;  y : E;  hy : dist y x < 1e-4  ⊢ f y = 1
  · have := Metric.infDist_le_dist_of_mem (x:=y) h
    --> this : Metric.infDist y S ≤ dist y x
    simp only [f]; rw [min_eq_left (by linarith)]; /-> ⊢ max 0 1 = 1 -/ simp
  --> x : E;  h : X x ≠ 0  ⊢ ∃ y ∈ S, dist x y < 0.25
  · rw [← Metric.infDist_lt_iff ne]; contrapose! h
    --> h : 0.25 ≤ Metric.infDist x S  ⊢ X x = 0
    refine k _ _ fun y hy => max_eq_left (min_le_of_right_le ?_)
    --> y : E;  hy : dist y x < 1e-4  ⊢ 1.001 - 4.01 * Metric.infDist y S ≤ 0
    linarith [Metric.infDist_le_infDist_add_dist (x:=x) (y:=y) (s:=S),dist_comm x y]
  --> x y : E
  · rw [← mul_one (4.01*_)]; refine (p x).le ((p y).add (q.mul _)) fun t => ?_
    --> t : E  ⊢ b.normed μ t * f (x - t) ≤ b.normed μ t * f (y - t) + 4.01 * dist x y * b.normed μ t
    have a := Metric.infDist_le_infDist_add_dist (x:=y-t) (y:=x-t) (s:=S)
    --> a : Metric.infDist (y - t) S ≤ Metric.infDist (x - t) S + dist (y - t) (x - t)
    rw [dist_sub_right,dist_comm] at a
    --> a : Metric.infDist (y - t) S ≤ Metric.infDist (x - t) S + dist x y
    have : f (x-t)≤f (y-t)+4.01*dist x y := by
      simp only [f,max_def,min_def]; split_ifs <;> linarith [dist_nonneg (x:=x) (y:=y)]
    nlinarith [n t]
lemma cut1 (N : ℕ) : ∃ X : (Fin N → Space) → ℝ, ContDiff ℝ (⊤:ℕ∞) X ∧ (∀ x, X x^2≤1) ∧ (∀ x, (∀ i, Inn (x i)) → X x=1) ∧ (∀ x, X x≠0 → ∀ i, x i∈region) ∧ LipschitzWith 4.01 X ∧ ∀ (s : Equiv.Perm (Fin N)) x, X (x∘s)=X x := by
  obtain ⟨X,a,b,c,d,e⟩ := cut0 {x : Fin N → Space | ∀ i, Inn (x i)} ⟨0,fun i k => by have := LLp k; /-> i : Fin N;  k : Fin 3;  this : 1 < LL ↑k  ⊢ (0 i).ofLp k ∈ Set.Icc (-(LL ↑k - 0.25)) (LL ↑k - 0.25) -/ constructor <;> simp <;> linarith⟩
  --> X : (Fin N → Space) → ℝ;  a : ContDiff ℝ (↑⊤) X;  b : ∀ (x : Fin N → Space), 0 ≤ X x ∧ X x ≤ 1
  --> c : ∀ x ∈ {x | ∀ (i : Fin N), Inn (x i)}, X x = 1
  --> d : ∀ (x : Fin N → Space), X x ≠ 0 → ∃ y ∈ {x | ∀ (i : Fin N), Inn (x i)}, dist x y < 0.25
  --> e : ∀ (x y : Fin N → Space), X x ≤ X y + 4.01 * dist x y
  refine ⟨fun x => univ.expect fun s : Equiv.Perm (Fin N) => X (x∘s),?_,fun x => pow_le_one₀ (expect_nonneg fun _ _ => (b _).1) (expect_le univ_nonempty fun _ _ => (b _).2),fun x h => ?_,fun x h i => ?_,.of_le_add_mul _ fun x y => ?_,fun s x => Fintype.expect_equiv (Equiv.mulLeft s) _ _ fun _ => rfl⟩
  --> ⊢ ContDiff ℝ ↑⊤ fun x => univ.expect fun s => X (x ∘ ⇑s)
  · simp only [expect_eq_sum_div_card,Function.comp_def]; /-> ⊢ ContDiff ℝ ↑⊤ fun x => (∑ i, X fun x_1 => x (i x_1)) / ↑(#univ) -/ fun_prop
  --> x : Fin N → Space;  h : ∀ (i : Fin N), Inn (x i)  ⊢ (fun x => univ.expect fun s => X (x ∘ ⇑s)) x = 1
  · have (s : Equiv.Perm (Fin N)) := c (x∘s) fun i => h _
    --> this : ∀ (s : Equiv.Perm (Fin N)), X (x ∘ ⇑s) = 1
    simp [this]
  --> x : Fin N → Space;  h : (fun x => univ.expect fun s => X (x ∘ ⇑s)) x ≠ 0;  i : Fin N  ⊢ x i ∈ region
  · obtain ⟨s,-,h⟩ := exists_ne_zero_of_expect_ne_zero h
    --> s : Equiv.Perm (Fin N);  h : X (x ∘ ⇑s) ≠ 0
    obtain ⟨y,p,q⟩ := d _ h
    --> y : Fin N → Space;  p : y ∈ {x | ∀ (i : Fin N), Inn (x i)};  q : dist (x ∘ ⇑s) y < 0.25
    obtain ⟨i,rfl⟩ := s.surjective i
    --> ⊢ x (s i) ∈ region
    rw [regi]; intro k
    --> k : Fin 3  ⊢ |(x (s i)).ofLp k| < LL ↑k
    have r := (dist_le_pi_dist _ _ i).trans_lt q
    --> r : dist ((x ∘ ⇑s) i) (y i) < 0.25
    rw [dist_eq_norm] at r
    --> r : ‖(x ∘ ⇑s) i - y i‖ < 0.25
    have := abs_lt.1 ((coord (x (s i)) _ k).trans_lt r)
    --> this : -0.25 < (x (s i)).ofLp k - (y i).ofLp k ∧ (x (s i)).ofLp k - (y i).ofLp k < 0.25
    rw [abs_lt]; /-> ⊢ -LL ↑k < (x (s i)).ofLp k ∧ (x (s i)).ofLp k < LL ↑k -/ constructor <;> linarith [(p i k).1,(p i k).2]
  --> x y : Fin N → Space
  --> ⊢ (univ.expect fun s => X (x ∘ ⇑s)) ≤ (univ.expect fun s => X (y ∘ ⇑s)) + ↑4.01 * dist x y
  · rw [← sub_le_iff_le_add',← expect_sub_distrib]; refine expect_le univ_nonempty fun s _ => ?_
    --> s : Equiv.Perm (Fin N);  x✝ : s ∈ univ  ⊢ X (x ∘ ⇑s) - X (y ∘ ⇑s) ≤ ↑4.01 * dist x y
    have : dist (x∘s) (y∘s)≤dist x y := (dist_pi_le_iff dist_nonneg).2 fun i => dist_le_pi_dist x y _
    push_cast; /-> ⊢ X (x ∘ ⇑s) - X (y ∘ ⇑s) ≤ 4.01 * dist x y -/ linarith [e (x∘s) (y∘s)]
lemma linS (D : Space →L[ℝ] ℝ) (x : Space) : D x=∑ k, x k*D (ee k) := by
  have : x=∑ k, x k•ee k := by ext k; fin_cases k <;> simp [Fin.sum_univ_three]
  conv_lhs => rw [this]
  simp
lemma gradB (D : Cf →L[ℝ] ℝ) (h : ‖D‖≤4.01) : ∑ i, ∑ k, D (Pi.single i (ee k))^2≤4.01^2 := by
  set S := ∑ i, ∑ k, D (Pi.single i (ee k))^2
  --> ⊢ S ≤ 4.01 ^ 2
  let v : Cf := fun i => WithLp.toLp 2 fun k => D (Pi.single i (ee k))
  have a : D v=S := by
    rw [← univ_sum_single v,map_sum]; sc i; simp only [sq]
    --> i : Fin 41;  x✝ : i ∈ univ
    --> ⊢ D (Pi.single i (v i)) = ∑ x, D (Pi.single i (ee x)) * D (Pi.single i (ee x))
    exact linS (D.comp (ContinuousLinearMap.single ℝ (fun _ => Space) i)) (v i)
  have b : ‖v‖≤√S := (pi_norm_le_iff_of_nonneg (sqrt_nonneg _)).2 fun i => le_sqrt_of_sq_le (by rw [nsq]; /-> i : Fin 41  ⊢ ∑ k, (v i).ofLp k ^ 2 ≤ S -/ exact single_le_sum (f:=fun i => ∑ k, v i k^2) (fun _ _ => by positivity) (mem_univ i))
  have c := (le_abs_self _).trans (D.le_of_opNorm_le_of_le h b)
  --> c : D v ≤ 4.01 * √S
  nlinarith [sq_sqrt (show 0≤S by positivity),sq_nonneg (√S-4.01)]
def Bx : Set Space := WithLp.ofLp ⁻¹' Set.univ.pi fun k : Fin 3 => Set.Icc (-LL k) (LL k)
lemma Bxc : IsCompact Bx := (EuclideanSpace.equiv (Fin 3) ℝ).toHomeomorph.isCompact_preimage.2 (isCompact_univ_pi fun _ => isCompact_Icc)
lemma regB {x} (h : x∈region) : x∈Bx := fun k _ => abs_le.1 ((regi x).1 h k).le
def maj (f : Cf → ℝ) (x : Cf) := 1.0004/2*(∑ k, ∑ i, fderiv ℝ f x (Pi.single i (ee k))^2)+20400*(∑ i, tl (x i)*f x^2)+1/2*(rep x*f x^2)-(∑ i, att (x i)*f x^2)+(∑ i, ∑ j, if j=i then 0 else tl (x i)*att (x j))*f x^2
lemma trial {f : Cf → ℝ} (d : ContDiff ℝ (⊤:ℕ∞) f) (P : Pauli 21 f) {N E} (N0 : 0<N) (E0 : E<0) (n : HI volume (fun x => f x^2) N) (m : HI volume (maj f) (N*E)) : ∃ ψ, (Sy 21).IsState ψ ∧ (Sy 21).energy ψ≤E+408/4.228 := by
  obtain ⟨X,a,b,c,s,l,p⟩ := cut1 41
  --> X : (Fin 41 → Space) → ℝ;  a : ContDiff ℝ (↑⊤) X;  b : ∀ (x : Fin 41 → Space), X x ^ 2 ≤ 1
  --> c : ∀ (x : Fin 41 → Space), (∀ (i : Fin 41), Inn (x i)) → X x = 1
  --> s : ∀ (x : Fin 41 → Space), X x ≠ 0 → ∀ (i : Fin 41), x i ∈ region;  l : LipschitzWith 4.01 X
  --> p : ∀ (s : Equiv.Perm (Fin 41)) (x : Fin 41 → Space), X (x ∘ ⇑s) = X x
  let F x := X x*f x
  have D : ContDiff ℝ (⊤:ℕ∞) F := a.mul d
  have C : HasCompactSupport F := .intro (isCompact_univ_pi fun _ => Bxc) fun x h => by
    --> x : Fin 41 → Space;  h : x ∉ Set.univ.pi fun x => Bx  ⊢ F x = 0
    contrapose! h; /-> h : F x ≠ 0  ⊢ x ∈ Set.univ.pi fun x => Bx -/ exact fun i _ => regB (s x (left_ne_zero_of_mul h) i)
  obtain ⟨e,he⟩ : ∃ e, HI volume (fun x => kinetic (fun _ => 1) F x+coulomb nuclei x*F x^2) e := ⟨_,(hI (kinI D C)).add (hI (coulI D.continuous C).1)⟩
  --> e : ℝ;  he : HI volume (fun x => kinetic (fun x => 1) F x + coulomb nuclei x * F x ^ 2) e
  obtain ⟨z,hz⟩ : ∃ z, HI volume (fun x => F x^2) z := ⟨_,hI (sqI D.continuous C)⟩
  have zN : z≤N := hz.le n fun x => by simp only [F]; /-> x : Fin 41 → Space  ⊢ (X x * f x) ^ 2 ≤ f x ^ 2 -/ nlinarith [b x,sq_nonneg (f x)]
  have eN : e≤N*E := he.le m fun x => by
    --> x : Fin 41 → Space  ⊢ kinetic (fun x => 1) F x + coulomb nuclei x * F x ^ 2 ≤ maj f x
    have t0 : 0≤∑ i, tl (x i) := sum_nonneg fun _ _ => tl0 _
    have A : 1-X x^2≤∑ i, tl (x i) ∧ ∑ i, ∑ k, fderiv ℝ X x (Pi.single i (ee k))^2≤4.01^2*∑ i, tl (x i) := by
      by_cases h : ∀ i, Inn (x i)
      --> h : ∀ (i : Fin 41), Inn (x i)
      · have : IsLocalMax X x := .of_forall fun y => by rw [c x h]; /-> y : Fin 41 → Space  ⊢ X y ≤ 1 -/ nlinarith [b y]
        simp [this.fderiv_eq_zero,c x h,tl,h]
      --> h : ¬∀ (i : Fin 41), Inn (x i)
      · obtain ⟨i,h⟩ := not_forall.1 h
        --> i : Fin 41;  h : ¬Inn (x i)
        have := single_le_sum (fun i _ => tl0 (x i)) (mem_univ i)
        --> this : tl (x i) ≤ ∑ x_1, tl (x x_1)
        rw [tl,if_neg h] at this
        --> this : 1 ≤ ∑ x_1, tl (x x_1)
        have q := gradB (fderiv ℝ X x) (by simpa using norm_fderiv_le_of_lipschitz ℝ l (x₀:=x))
        --> q : ∑ i, ∑ k, (fderiv ℝ X x) (Pi.single i (ee k)) ^ 2 ≤ 4.01 ^ 2
        constructor <;> linarith [sq_nonneg (X x)]
    have B : kinetic (fun _ => 1) F x≤∑ i, ∑ k, (1.0004/2*fderiv ℝ f x (Pi.single i (ee k))^2+2501/2*f x^2*fderiv ℝ X x (Pi.single i (ee k))^2) := by
      refine sum_le_sum fun i _ => sum_le_sum fun k _ => ?_
      --> i : Fin 41;  x✝¹ : i ∈ univ;  k : Fin 3;  x✝ : k ∈ univ
      --> ⊢ (fderiv ℝ F x) (Pi.single i (EuclideanSpace.single k 1)) ^ 2 / (2 * (fun x => 1) i) ≤ … + …
      unfold ee; generalize (Pi.single i (EuclideanSpace.single k 1) : Cf)=v
      --> v : Fin 41 → Space
      --> ⊢ (fderiv ℝ F x) v ^ 2 / (2 * (fun x => 1) i) ≤ 1.0004 / 2 * (fderiv ℝ f x) v ^ 2 + 2501 / 2 * f x ^ 2 * (fderiv ℝ X x) v ^ 2
      rw [(lineD D x v).unique ((lineD a x v).mul (lineD d x v))]; simp only [zero_smul,add_zero]
      --> ⊢ ((fderiv ℝ X x) v * f x + X x * (fderiv ℝ f x) v) ^ 2 / (2 * 1) ≤ …
      linarith [sq_nonneg (X x*fderiv ℝ f x v-2500*f x*fderiv ℝ X x v),mul_le_mul_of_nonneg_right (b x) (sq_nonneg (fderiv ℝ f x v))]
    --> B : kinetic (fun x => 1) F x ≤ ∑ i, ∑ k, (1.0004 / 2 * (fderiv ℝ f x) (Pi.single i (ee k)) ^ 2 + 2501 / 2 * f x ^ 2 * (fderiv ℝ X x) (Pi.single i (ee k)) ^ 2)
    simp only [sum_add_distrib,← mul_sum] at B
    --> B : kinetic (fun x => 1) F x ≤ 1.0004 / 2 * ∑ i, ∑ i_1, (fderiv ℝ f x) (Pi.single i (ee i_1)) ^ 2 + 2501 / 2 * f x ^ 2 * ∑ i, ∑ i_1, (fderiv ℝ X x) (Pi.single i (ee i_1)) ^ 2
    have T : (∑ i, tl (x i))*∑ i, att (x i)≤41*∑ i, tl (x i)+∑ i, ∑ j, if j=i then 0 else tl (x i)*att (x j) := by
      rw [sum_mul_sum,mul_sum,← sum_add_distrib]; refine sum_le_sum fun i _ => ?_
      --> i : Fin 41;  x✝ : i ∈ univ
      --> ⊢ ∑ j, tl (x i) * att (x j) ≤ 41 * tl (x i) + ∑ j, if j = i then 0 else tl (x i) * att (x j)
      simpa [Fin.sum_univ_succAbove _ i] using tla (x i)
    have R : 0≤rep x := by unfold rep; /-> ⊢ 0 ≤ ∑ i, ∑ j, if j = i then 0 else 1 / ‖x i - x j‖ -/ positivity
    have V : 0≤∑ i, att (x i) := by unfold att; /-> ⊢ 0 ≤ ∑ i, (24 / ‖x i - Nu 0‖ + 17 / ‖x i - Nu 1‖) -/ positivity
    simp only [maj,← sum_mul,coul]; rw [sum_comm,show F x=X x*f x from rfl]
    --> ⊢ kinetic (fun x => 1) F x + (1 / 2 * rep x - ∑ i, att (x i)) * (X x * f x) ^ 2 ≤ 1.0004 / 2 * ∑ y, ∑ x_1, (fderiv ℝ f x) (Pi.single y (ee x_1)) ^ 2 + 20400 * ((∑ i, tl (x i)) * f x ^ 2) + 1 / 2 * (rep x * f x ^ 2) - (∑ i, att (x i)) * f x ^ 2 + (∑ i, ∑ j, if j = i then 0 else tl (x i) * att (x j)) * f x ^ 2
    have q := mul_le_mul_of_nonneg_right A.1 V
    --> q : (1 - X x ^ 2) * ∑ i, att (x i) ≤ (∑ i, tl (x i)) * ∑ i, att (x i)
    have r := mul_le_mul_of_nonneg_right (b x) R
    --> r : X x ^ 2 * rep x ≤ 1 * rep x
    linear_combination B+f x^2*(T+q+r/2+2501/2*A.2+(20359-2501/2*4.01^2)*t0)
  have z0 : 0<z := by
    rw [← hz.e]; by_cases h : F=0
    --> h : F = 0  ⊢ 0 < ∫ (x : Fin 41 → Space), F x ^ 2
    · have := he.e; simp [h,kinetic] at this; /-> this : 0 = e -/ nlinarith
    --> h : ¬F = 0  ⊢ 0 < ∫ (x : Fin 41 → Space), F x ^ 2
    obtain ⟨x,h⟩ := Function.ne_iff.1 h
    --> x : Fin 41 → Space;  h : F x ≠ 0 x
    exact integral_pos_of_integrable_nonneg_nonzero (x:=x) (D.continuous.pow 2) hz.i (fun _ => sq_nonneg _) (pow_ne_zero 2 h)
  obtain ⟨k,hk⟩ : ∃ k : ℝ, k^2=z⁻¹ := ⟨_,sq_sqrt (by positivity)⟩
  refine ⟨fun x => k*F x,⟨contDiff_const.mul D,C.mul_left,⟨fun i j h q x => ?_,fun x h => s x (left_ne_zero_of_mul (right_ne_zero_of_mul h))⟩,((hz.mul (k^2)).c (fun _ => by ring) (by rw [hk]; field_simp)).e⟩,?_⟩
  --> i j : Fin 41;  h : i ≠ j;  q : ↑i < 21 ↔ ↑j < 21;  x : Fin 41 → Space
  --> ⊢ (fun x => k * F x) (x ∘ ⇑(Equiv.swap i j)) = -(fun x => k * F x) x
  · simp only [F,p,P i j h q]; /-> ⊢ k * (X x * -f x) = -(k * (X x * f x)) -/ ring
  --> ⊢ ((Sy 21).energy fun x => k * F x) ≤ E + 408 / 4.228
  have : (Sy 21).energy (fun x => k*F x)=k^2*(e+408/4.228*z) := by
    refine (((he.add (hz.mul (408/4.228))).mul (k^2)).c (fun x => ?_) rfl).e
    --> x : Fin 41 → Space
    --> ⊢ k ^ 2 * (kinetic (fun x => 1) F x + coulomb nuclei x * F x ^ 2 + 408 / 4.228 * F x ^ 2) = kinetic (Sy 21).mass (fun x => k * F x) x + (Sy 21).potential x * (fun x => k * F x) x ^ 2
    simp only [Sy,Particles.confine,Particles.restrict,molecule,nrep,kinetic,fderiv_const_mul (D.differentiable (by simp) x),ContinuousLinearMap.smul_apply,smul_eq_mul,mul_pow,← sum_div,← mul_sum]; /-> ⊢ k ^ 2 * ((∑ i, ∑ i_1, (fderiv ℝ F x) (Pi.single i (EuclideanSpace.single i_1 1)) ^ 2) / (2 * 1) + coulomb nuclei x * F x ^ 2 + 408 / 4.228 * F x ^ 2) = (k ^ 2 * ∑ i, ∑ i_1, (fderiv ℝ F x) (Pi.single i (EuclideanSpace.single i_1 1)) ^ 2) / (2 * 1) + (coulomb nuclei x + 408 / 4.228) * (k ^ 2 * F x ^ 2) -/ ring
  rw [this,hk,inv_mul_le_iff₀ z0]; /-> ⊢ e + 408 / 4.228 * z ≤ z * (E + 408 / 4.228) -/ nlinarith
def Ce (p : ℕ) : Space := WithLp.toLp 2 fun k => ce p k
def Pc (p q : ℕ) : Space := WithLp.toLp 2 fun k => pc p q k
def bs (p : Fin nb) (x : Space) := G (sw p) (x-Ce p)
def orb (a : Fin 41) (x : Space) := ∑ p : Fin nb, CC a p*bs p x
def dbs (k : Fin 3) (p : Fin nb) (x : Space) := -2/sw p*(x k-ce p k)*bs p x
lemma bsD (k p x) : HasDerivAt (fun t : ℝ => bs p (x+t•ee k)) (dbs k p x) 0 := by
  simp only [dbs,bs,G,Fin.prod_univ_succAbove _ k]
  --> ⊢ HasDerivAt (fun t => g (sw ↑p) ((x + t • ee k - Ce ↑p).ofLp k) * ∏ i, g (sw ↑p) ((x + t • ee k - Ce ↑p).ofLp (k.succAbove i))) (-2 / sw ↑p * (x.ofLp k - ce ↑p ↑k) * (g (sw ↑p) ((x - Ce ↑p).ofLp k) * ∏ i, g (sw ↑p) ((x - Ce ↑p).ofLp (k.succAbove i)))) 0
  have := ((gd (sw p) _).comp (0:ℝ) (((hasDerivAt_id' (0:ℝ)).const_add (x k)).sub_const (ce p k))).mul_const (∏ j, g (sw p) ((x-Ce p) (k.succAbove j)))
  --> this : HasDerivAt (fun y => (g (sw ↑p) ∘ fun x_1 => x.ofLp k + x_1 - ce ↑p ↑k) y * ∏ j, g (sw ↑p) ((x - Ce ↑p).ofLp (k.succAbove j))) (-2 / sw ↑p * (x.ofLp k + 0 - ce ↑p ↑k) * g (sw ↑p) (x.ofLp k + 0 - ce ↑p ↑k) * 1 * ∏ j, g (sw ↑p) ((x - Ce ↑p).ofLp (k.succAbove j))) 0
  simpa [Ce,mul_assoc] using this
lemma GGo (h : ∀ a<21, 0<GG a a) (sy : ∀ a b, GG a b=GG b a) : ∀ i<21, ∀ j< i, GG i j=0 := by
  intro i; induction i using Nat.strong_induction_on with | _ i ih => ?_
  --> i : ℕ;  ih : ∀ m < i, m < 21 → ∀ j < m, GG m j = 0  ⊢ i < 21 → ∀ j < i, GG i j = 0
  intro hi j hj
  --> hi : i < 21;  j : ℕ;  hj : j < i
  let c l := (∑ q∈range 21, GS l q*Gr i q)/GG l l
  have e p : GS i p=(if p=i then 1 else 0)-∑ l∈range i, c l*GS l p := by rw [GS]; /-> ⊢ ↑(if p = i then 1 else 0) - ∑ j ∈ range i, ((∑ q ∈ range 21, GS j q * Gr i q) / ∑ p ∈ range 21, ∑ q ∈ range 21, GS j p * GS j q * Gr p q) * GS j p = … -/ simp only [c,GG,Nat.cast_ite,Nat.cast_one,Nat.cast_zero]
  let v p := ∑ q∈range 21, GS j q*Gr p q
  have r l : GG l j=∑ p∈range 21, GS l p*v p := by simp only [GG,v,mul_sum,mul_assoc]
  rw [r]; simp only [e,sub_mul,sum_sub_distrib,sum_mul]; rw [sum_comm]
  --> ⊢ ∑ x ∈ range 21, (if x = i then 1 else 0) * v x - ∑ y ∈ range i, ∑ x ∈ range 21, c y * GS y x * v x = 0
  simp only [mul_assoc,← mul_sum,← r]
  --> ⊢ ∑ x ∈ range 21, (if x = i then 1 else 0) * v x - ∑ x ∈ range i, c x * GG x j = 0
  rw [sum_eq_single_of_mem j (mem_range.2 hj)]
  --> ⊢ ∑ x ∈ range 21, (if x = i then 1 else 0) * v x - c j * GG j j = 0
  · simp [hi,c,v,(h j (by omega)).ne']
  --> ⊢ ∀ b ∈ range i, b ≠ j → c b * GG b j = 0
  intro l hl n; rw [mem_range] at hl
  --> l : ℕ;  hl : l < i;  n : l ≠ j  ⊢ c l * GG l j = 0
  rcases lt_or_gt_of_ne n with q|q
  --> q : l < j
  · rw [sy,ih j hj (by omega) l q,mul_zero]
  --> q : j < l
  · rw [ih l hl (by omega) j q,mul_zero]
lemma upper (hF : Facts) : ∃ ψ, (Sy 21).IsState ψ ∧ (Sy 21).energy ψ≤Eup+408/4.228 := by
  obtain ⟨h1,h2,h3,h4⟩ := hF.1
  --> h1 : ∀ p < nb, 0 < sw p;  h2 : ∀ a < 21, 0 < GG a a
  --> h3 : ∀ p < nb, ∀ q < nb, i1 (ix p q) = p ∧ i2 (ix p q) = q ∨ i1 (ix p q) = q ∧ i2 (ix p q) = p
  --> h4 : Eup < 0
  have w0 (p q : Fin nb) : 0<pw p q := by have := h1 p p.2; have := h1 q q.2; unfold pw; /-> this✝ : 0 < sw ↑p;  this : 0 < sw ↑q  ⊢ 0 < sw ↑p * sw ↑q / (sw ↑p + sw ↑q) -/ positivity
  have pr (p q : Fin nb) x : bs p x*bs q x=Ov p q*G (pw p q) (x-Pc p q) := by rw [Ov,prod_range]; /-> ⊢ bs p x * bs q x = (∏ i, g (sw ↑p + sw ↑q) (ce ↑p ↑i - ce ↑q ↑i)) * G (pw ↑p ↑q) (x - Pc ↑p ↑q) -/ exact Gp (h1 p p.2) (h1 q q.2) _ _ _
  have L {p q : Fin nb} (w : Space → ℝ) {v} (h : HI volume (fun x => w x*G (pw p q) (x-Pc p q)) v) : HI volume (fun x => w x*(bs p x*bs q x)) (Ov p q*v) := (h.mul _).c (fun x => by rw [pr]; ring) rfl
  have S (p q : Fin nb) : HI volume (fun x => 1*(bs p x*bs q x)) (Ov p q) := by simpa [pr] using (G1 (w0 p q) (Pc p q)).mul (Ov p q)
  let v (a : ℕ) x := ∑ b : Fin 21, GS a b*∑ p : Fin nb, C0 b p*bs p x
  have S2 a b : HI volume (fun x => v a x*v b x) (GG a b) :=
    (HI.bil (fun a b : Fin 21 => HI.bil S (C0 a ·) (C0 b ·)) (GS a ·) (GS b ·)).c (fun _ => one_mul _) (by simp only [GG,Gr,sum_range])
  have sy a b : GG a b=GG b a := by rw [← (S2 a b).e,← (S2 b a).e]; /-> ⊢ ∫ (x : Space), v a x * v b x = ∫ (x : Space), v b x * v a x -/ simp only [mul_comm]
  have o (a b : Fin 41) (h : a.val/21=b.val/21) : HI volume (fun x => orb a x*orb b x) (if a=b then 1 else 0) := by
    have e (a : Fin 41) x : orb a x=v (a.val%21) x/√(GG (a.val%21) (a.val%21)) := by
      simp only [orb,v,CC,sum_range,sum_div,sum_mul,mul_sum]; rw [sum_comm]; sc i; sc j; /-> i : Fin 21;  x✝¹ : i ∈ univ;  j : Fin nb;  x✝ : j ∈ univ  ⊢ GS (↑a % 21) ↑i * C0 ↑i ↑j / √(GG (↑a % 21) (↑a % 21)) * bs j x = GS (↑a % 21) ↑i * (C0 ↑i ↑j * bs j x) / √(GG (↑a % 21) (↑a % 21)) -/ ring
    refine ((S2 (a.val%21) (b.val%21)).mul (√(GG (a.val%21) (a.val%21))*√(GG (b.val%21) (b.val%21)))⁻¹).c (fun x => by rw [e,e]; ring) ?_
    --> ⊢ (√(GG (↑a % 21) (↑a % 21)) * √(GG (↑b % 21) (↑b % 21)))⁻¹ * GG (↑a % 21) (↑b % 21) = if a = b then 1 else 0
    split_ifs with q
    --> q : a = b  ⊢ (√(GG (↑a % 21) (↑a % 21)) * √(GG (↑b % 21) (↑b % 21)))⁻¹ * GG (↑a % 21) (↑b % 21) = 1
    · have := h2 (b.val%21) (by omega); rw [q,mul_self_sqrt this.le]; /-> this : 0 < GG (↑b % 21) (↑b % 21)  ⊢ (GG (↑b % 21) (↑b % 21))⁻¹ * GG (↑b % 21) (↑b % 21) = 1 -/ field_simp
    --> q : ¬a = b  ⊢ (√(GG (↑a % 21) (↑a % 21)) * √(GG (↑b % 21) (↑b % 21)))⁻¹ * GG (↑a % 21) (↑b % 21) = 0
    apply mul_eq_zero_of_right
    --> ⊢ GG (↑a % 21) (↑b % 21) = 0
    rcases (by omega : a.val%21<b.val%21 ∨ b.val%21<a.val%21) with r|r
    --> r : ↑a % 21 < ↑b % 21
    · rw [sy]; /-> ⊢ GG (↑b % 21) (↑a % 21) = 0 -/ exact GGo h2 sy _ (by omega) _ r
    --> r : ↑b % 21 < ↑a % 21
    · exact GGo h2 sy _ (by omega) _ r
  have V (p q : Fin nb) : HI volume (fun x => att x*(bs p x*bs q x)) (Va p q) :=
    L att ((((GV (w0 p q) (Pc p q) (Nu 0)).mul 24).add ((GV (w0 p q) (Pc p q) (Nu 1)).mul 17)).c (fun _ => by unfold att; ring) (by simp [HK (w0 p q),nsq,Fin.sum_univ_three,At,Pc,Nu]))
  have T (p q : Fin nb) : HI volume (fun x => tl x*(bs p x*bs q x)) (Ta p q) := by
    refine L tl (((G1 (w0 p q) (Pc p q)).sub (HI.sp fun k => gI (w0 p q) (pc p q k) (-(LL k-0.25)) (LL k-0.25) (by linarith [LLp k]))).c (fun x => ?_) (by rw [prod_range]))
    --> x : Space
    --> ⊢ G (pw ↑p ↑q) (x - Pc ↑p ↑q) - ∏ i, (Set.Icc (-(LL ↑i - 0.25)) (LL ↑i - 0.25)).indicator (fun x => g (pw ↑p ↑q) (x - pc ↑p ↑q ↑i)) (x.ofLp i) = tl x * G (pw ↑p ↑q) (x - Pc ↑p ↑q)
    unfold tl; split_ifs with h
    --> h : Inn x  ⊢ … = 0 * G (pw ↑p ↑q) (x - Pc ↑p ↑q)
    · simp only [Set.indicator_of_mem (h _),zero_mul]; /-> ⊢ G (pw ↑p ↑q) (x - Pc ↑p ↑q) - ∏ x_1, g (pw ↑p ↑q) (x.ofLp x_1 - pc ↑p ↑q ↑x_1) = 0 -/ exact sub_self _
    --> h : ¬Inn x  ⊢ … = 1 * G (pw ↑p ↑q) (x - Pc ↑p ↑q)
    · obtain ⟨k,h⟩ := not_forall.1 h
      --> k : Fin 3;  h : x.ofLp k ∉ Set.Icc (-(LL ↑k - 0.25)) (LL ↑k - 0.25)
      rw [prod_eq_zero (mem_univ k) (Set.indicator_of_notMem h _)]; /-> ⊢ G (pw ↑p ↑q) (x - Pc ↑p ↑q) - 0 = 1 * G (pw ↑p ↑q) (x - Pc ↑p ↑q) -/ simp
  have J (k : Fin 3) (p q : Fin nb) : HI volume (fun x => 1*(dbs k p x*dbs k q x)) (Ki p q k) :=
    ((L _ (G2 (w0 p q) (Pc p q) k (ce p k) (ce q k))).mul (4/(sw p*sw q))).c (fun _ => by unfold dbs; ring) rfl
  have V2 (a b : Fin 41) : HI volume (fun x => att x*(orb a x*orb b x)) (oV a b) := by simp only [oV,sum_range]; /-> ⊢ HI volume (fun x => att x * (orb a x * orb b x)) (∑ i, ∑ i_1, CC ↑a ↑i * CC ↑b ↑i_1 * Va ↑i ↑i_1) -/ exact HI.bil V _ _
  have T2 (a b : Fin 41) : HI volume (fun x => tl x*(orb a x*orb b x)) (oT a b) := by simp only [oT,sum_range]; /-> ⊢ HI volume (fun x => tl x * (orb a x * orb b x)) (∑ i, ∑ i_1, CC ↑a ↑i * CC ↑b ↑i_1 * Ta ↑i ↑i_1) -/ exact HI.bil T _ _
  let f := Sl fun _ => orb
  have d : ContDiff ℝ (⊤:ℕ∞) f := ContDiff.sum fun s _ => contDiff_const.mul (contDiff_prod fun k _ => by unfold orb bs; /-> s : ↥SG;  x✝¹ : s ∈ univ;  k : Fin 41;  x✝ : k ∈ univ  ⊢ ContDiff ℝ ↑⊤ fun x => (fun x a x_1 => ∑ p, CC ↑a ↑p * G (sw ↑p) (x_1 - Ce ↑p)) k (↑s k) (x k) -/ fun_prop)
  have J2 (k : Fin 3) i : HI volume (fun x => fderiv ℝ f x (Pi.single i (ee k))^2) (∑ s : SG, oK (s.1 i) (s.1 i) k) := by
    refine (sl1 o _ _ (fun a b => HI.bil (J k) (CC a ·) (CC b ·)) i).c (fun x => ?_) (by simp only [oK,sum_range])
    --> x : Cf  ⊢ 1 * Sl (fun k_1 => if k_1 = i then fun a x => ∑ i, CC ↑a ↑i * dbs k i x else orb) x ^ 2 = …
    rw [one_mul,(lineD d x _).unique (slD orb _ (ee k) (fun a x => HasDerivAt.fun_sum fun p _ => (bsD k p x).const_mul (CC a p)) x i)]
  have R (p q : Fin nb × Fin nb) : HI volume (fun z : Space × Space => 1/‖z.1-z.2‖*((bs p.1 z.1*bs p.2 z.1)*(bs q.1 z.2*bs q.2 z.2))) (et (ix p.1 p.2) (ix q.1 q.2)) := by
    have e (p q : Fin nb) : Ov (i1 (ix p q)) (i2 (ix p q))=Ov p q ∧ pw (i1 (ix p q)) (i2 (ix p q))=pw p q ∧ ∀ k, pc (i1 (ix p q)) (i2 (ix p q)) k=pc p q k := by
      rcases h3 p p.2 q q.2 with h|h <;> rw [h.1,h.2]
      --> h : i1 (ix ↑p ↑q) = ↑p ∧ i2 (ix ↑p ↑q) = ↑q
      --> ⊢ Ov ↑p ↑q = Ov ↑p ↑q ∧ pw ↑p ↑q = pw ↑p ↑q ∧ ∀ (k : ℕ), pc (↑p) (↑q) k = pc (↑p) (↑q) k
      · simp
      --> h : i1 (ix ↑p ↑q) = ↑q ∧ i2 (ix ↑p ↑q) = ↑p
      --> ⊢ Ov ↑q ↑p = Ov ↑p ↑q ∧ pw ↑q ↑p = pw ↑p ↑q ∧ ∀ (k : ℕ), pc (↑q) (↑p) k = pc (↑p) (↑q) k
      · simp [Ov,pw,pc,g,add_comm,mul_comm,sub_sq_comm (ce q _)]
    refine ((GE2 (w0 p.1 p.2) (w0 q.1 q.2) (Pc p.1 p.2) (Pc q.1 q.2)).mul (Ov p.1 p.2*Ov q.1 q.2)).c (fun _ => by simp only [pr]; ring) ?_
    --> ⊢ Ov ↑p.1 ↑p.2 * Ov ↑q.1 ↑q.2 * H (pw ↑p.1 ↑p.2 + pw ↑q.1 ↑q.2) (Pc ↑p.1 ↑p.2 - Pc ↑q.1 ↑q.2) = et (ix ↑p.1 ↑p.2) (ix ↑q.1 ↑q.2)
    simp only [et,er,e,HK (add_pos (w0 _ _) (w0 _ _)),nsq,sum_range]; /-> ⊢ Ov ↑p.1 ↑p.2 * Ov ↑q.1 ↑q.2 * K (pw ↑p.1 ↑p.2 + pw ↑q.1 ↑q.2) (∑ x, (Pc ↑p.1 ↑p.2 - Pc ↑q.1 ↑q.2).ofLp x ^ 2) = Ov ↑p.1 ↑p.2 * Ov ↑q.1 ↑q.2 * K (pw ↑p.1 ↑p.2 + pw ↑q.1 ↑q.2) (∑ i, (pc ↑p.1 ↑p.2 ↑i - pc ↑q.1 ↑q.2 ↑i) ^ 2) -/ rfl
  have oo (a b : Fin 41) x : ∑ p : Fin nb × Fin nb, CC a p.1*CC b p.2*(bs p.1 x*bs p.2 x)=orb a x*orb b x := by
    simp only [orb,sum_mul_sum,Fintype.sum_prod_type]; sc i; sc j; /-> i : Fin nb;  x✝¹ : i ∈ univ;  j : Fin nb;  x✝ : j ∈ univ  ⊢ CC ↑a ↑i * CC ↑b ↑j * (bs i x * bs j x) = CC ↑a ↑i * bs i x * (CC ↑b ↑j * bs j x) -/ ring
  have R2 : HI volume (fun x => rep x*f x^2) (NG*Repu) := by
    refine (sl2 o (fun x y => 1/‖x-y‖) (fun a b c d => (HI.bil R (fun p => CC a p.1*CC b p.2) (fun p => CC c p.1*CC d p.2)).c (fun _ => by simp only [oo]) rfl)).c (fun _ => rfl) (congrArg _ ?_)
    --> ⊢ ∑ a, ∑ b, (∑ i, ∑ j, CC ↑a ↑i.1 * CC ↑a ↑i.2 * (CC ↑b ↑j.1 * CC ↑b ↑j.2) * et (ix ↑i.1 ↑i.2) (ix ↑j.1 ↑j.2) - if ↑a / 21 = ↑b / 21 then ∑ i, ∑ j, CC ↑a ↑i.1 * CC ↑b ↑i.2 * (CC ↑b ↑j.1 * CC ↑a ↑j.2) * et (ix ↑i.1 ↑i.2) (ix ↑j.1 ↑j.2) else 0) = Repu
    simp only [ite_sum_zero,← sum_sub_distrib]
    --> ⊢ ∑ x, ∑ x_1, ∑ x_2, ∑ x_3, (CC ↑x ↑x_2.1 * CC ↑x ↑x_2.2 * (CC ↑x_1 ↑x_3.1 * CC ↑x_1 ↑x_3.2) * et (ix ↑x_2.1 ↑x_2.2) (ix ↑x_3.1 ↑x_3.2) - if ↑x / 21 = ↑x_1 / 21 then CC ↑x ↑x_2.1 * CC ↑x_1 ↑x_2.2 * (CC ↑x_1 ↑x_3.1 * CC ↑x ↑x_3.2) * et (ix ↑x_2.1 ↑x_2.2) (ix ↑x_3.1 ↑x_3.2) else 0) = Repu
    rw [← Fintype.sum_prod_type',sum_comm]; simp only [Repu,sum_range]; rw [Fintype.sum_prod_type]; sc p; sc q
    --> p : Fin nb;  x✝¹ : p ∈ univ;  q : Fin nb;  x✝ : q ∈ univ  ⊢ (long)
    rw [sum_comm,Fintype.sum_prod_type]; sc r; sc s
    --> r : Fin nb;  x✝¹ : r ∈ univ;  s : Fin nb;  x✝ : s ∈ univ  ⊢ (long)
    simp only [Du,Dd,sum_range,← sum_add_distrib,sum_mul_sum,← sum_sub_distrib,Fintype.sum_prod_type]; simp only [sum_mul]; sc a; sc b
    --> a : Fin 41;  x✝¹ : a ∈ univ;  b : Fin 41;  x✝ : b ∈ univ  ⊢ (long)
    split_ifs <;> first | omega | ring
  have X := sl2 o (fun x y => tl x*att y) (fun a b c d => ((T2 a b).prod (V2 c d)).c (fun _ => by ring) rfl)
  --> X : HI volume (fun x => (∑ i, ∑ j, if j = i then 0 else tl (x i) * att (x j)) * Sl (fun x => orb) x ^ 2) (NG * ∑ a, ∑ b, (oT ↑a ↑a * oV ↑b ↑b - if ↑a / 21 = ↑b / 21 then oT ↑a ↑b * oV ↑b ↑a else 0))
  have V3 := HI.sum (sl1 o _ _ V2); have T3 := HI.sum (sl1 o _ _ T2)
  --> V3 : HI volume (fun x => ∑ i, att (x i) * Sl (fun k => if k = i then orb else orb) x ^ 2) (∑ i, ∑ s, oV ↑(↑s i) ↑(↑s i))
  --> T3 : HI volume (fun x => ∑ i, tl (x i) * Sl (fun k => if k = i then orb else orb) x ^ 2) (∑ i, ∑ s, oT ↑(↑s i) ↑(↑s i))
  simp only [ite_self] at V3 T3
  --> V3 : HI volume (fun x => ∑ x_1, att (x x_1) * Sl (fun k => orb) x ^ 2) (∑ i, ∑ s, oV ↑(↑s i) ↑(↑s i))
  --> T3 : HI volume (fun x => ∑ x_1, tl (x x_1) * Sl (fun k => orb) x ^ 2) (∑ i, ∑ s, oT ↑(↑s i) ↑(↑s i))
  refine trial d (slP _) (N:=NG) (Nat.cast_pos.2 Fintype.card_pos) h4 ?_ ?_
  --> ⊢ HI volume (fun x => f x ^ 2) NG
  · have := sl1 o orb (fun _ => 1) (M:=fun a b => ∫ x, 1*(orb a x*orb b x)) (fun a b => hI (HI.bil S (CC a ·) (CC b ·)).i) 0
    --> this : HI volume (fun x => 1 * Sl (fun k => if k = 0 then orb else orb) x ^ 2) (∑ s, ∫ (x : Space), 1 * (orb (↑s 0) x * orb (↑s 0) x))
    simpa [fun a => (o a a rfl).e,NG] using this
  --> ⊢ HI volume (maj f) (NG * Eup)
  refine ((((((HI.sum fun k => HI.sum (J2 k)).mul (1.0004/2)).add (T3.mul 20400)).add (R2.mul (1/2))).sub V3).add X).c (fun _ => rfl) ?_
  --> ⊢ 1.0004 / 2 * ∑ i, ∑ i_1, ∑ s, oK ↑(↑s i_1) ↑(↑s i_1) ↑i + 20400 * ∑ i, ∑ s, oT ↑(↑s i) ↑(↑s i) + 1 / 2 * (NG * Repu) - ∑ i, ∑ s, oV ↑(↑s i) ↑(↑s i) + NG * ∑ a, ∑ b, (oT ↑a ↑a * oV ↑b ↑b - if ↑a / 21 = ↑b / 21 then oT ↑a ↑b * oV ↑b ↑a else 0) = NG * Eup
  simp only [Eup,sum_range,sumG (fun a => oT a a),sumG (fun a => oV a a),fun k => sumG (fun a => oK a a k),← mul_sum]; /-> ⊢ 1.0004 / 2 * (NG * ∑ i, ∑ i_1, oK ↑i_1 ↑i_1 ↑i) + 20400 * (NG * ∑ i, oT ↑i ↑i) + 1 / 2 * (NG * Repu) - NG * ∑ i, oV ↑i ↑i + … = NG * (1.0004 / 2 * ∑ i, ∑ i_1, oK ↑i_1 ↑i_1 ↑i + 20400 * ∑ i, oT ↑i ↑i + 1 / 2 * Repu - ∑ i, oV ↑i ↑i + ∑ a, ∑ b, (oT ↑a ↑a * oV ↑b ↑b - if ↑a / 21 = ↑b / 21 then oT ↑a ↑b * oV ↑b ↑a else 0)) -/ ring

end PartU
section PartM
class CM {X} [MetricSpace X] [MeasurableSpace X] (μ : Measure X) : Prop extends IsFiniteMeasure μ where
  k : ∃ K, IsCompact K ∧ μ.restrict K=μ
section CMs
variable {X Y ι κ : Type} [MetricSpace X] [ProperSpace X] [MeasurableSpace X] [BorelSpace X] [MetricSpace Y] [ProperSpace Y] {μ : Measure X} [CM μ]
lemma cI (μ : Measure X) [c : CM μ] (f : X → ℝ) (h : Continuous f := by fun_prop) : HI μ f (∫ x, f x ∂μ) := by
  obtain ⟨K,a,b⟩ := c.k; apply hI; rw [← b]; /-> K : Set X;  a : IsCompact K;  b : μ.restrict K = μ  ⊢ Integrable f (μ.restrict K) -/ exact h.continuousOn.integrableOn_compact a
@[fun_prop] lemma cP {f : Y → X → ℝ} (h : Continuous fun p : Y × X => f p.1 p.2) : Continuous fun y => ∫ x, f y x ∂μ := by
  obtain ⟨K,a,b⟩ := CM.k (μ:=μ); rw [← b]; /-> K : Set X;  a : IsCompact K;  b : μ.restrict K = μ  ⊢ Continuous fun y => ∫ (x : X) in K, f y x ∂μ -/ exact continuous_parametric_integral_of_continuous h a
instance cmI (a b : ℝ) : CM (volume.restrict (Set.Icc a b)) := {k:=⟨Set.Icc a b,isCompact_Icc,by simp⟩}
instance cmPi {n} (μ : Fin n → Measure X) [c : ∀ i, CM (μ i)] : CM (Measure.pi μ) where
  k := by
    --> ⊢ ∃ K, IsCompact K ∧ (Measure.pi μ).restrict K = Measure.pi μ
    choose K a b using fun i => (c i).k
    --> K : Fin n → Set X;  a : ∀ (i : Fin n), IsCompact (K i);  b : ∀ (i : Fin n), (μ i).restrict (K i) = μ i
    exact ⟨_,isCompact_univ_pi a,by rw [Measure.restrict_pi_pi]; /-> ⊢ (Measure.pi fun i => (μ i).restrict (K i)) = Measure.pi μ -/ simp only [b]⟩
def ip (μ : Measure X) (u f : X → ℝ) := ∫ x, u x*f x ∂μ
structure ON [DecidableEq ι] (μ : Measure X) (u : ι → X → ℝ) : Prop where
  c : ∀ i, Continuous (u i)
  o : ∀ i j, HI μ (fun x => u i x*u j x) (if i=j then 1 else 0)
def Cp (μ : Measure X) (u : ι → X → ℝ) := ∀ f : X → ℝ, Continuous f → HasSum (fun i => ip μ (u i) f^2) (∫ x, f x^2 ∂μ)
lemma ipS [Fintype ι] {u : ι → X → ℝ} (h : ∀ i, Continuous (u i)) {f : X → ℝ} (d : Continuous f) (c : ι → ℝ) : HI μ (fun x => (∑ i, c i*u i x)*f x) (∑ i, c i*ip μ (u i) f) :=
  (HI.sum fun i => (cI μ fun x => u i x*f x).mul (c i)).c (fun _ => by simp only [sum_mul,mul_assoc]) rfl
variable [DecidableEq ι] {u : ι → X → ℝ} {f : X → ℝ}
lemma ON.dot [Fintype ι] (o : ON μ u) (c d : ι → ℝ) : HI μ (fun x => (∑ i, c i*u i x)*∑ i, d i*u i x) (∑ i, c i*d i) := by
  simpa using HI.bil (fun i j => (o.o i j).mul 1) c d
lemma ON.res [Fintype ι] (o : ON μ u) (d : Continuous f) : HI μ (fun x => (f x-∑ i, ip μ (u i) f*u i x)^2) ((∫ x, f x^2 ∂μ)-∑ i, ip μ (u i) f^2) :=
  let c i := ip μ (u i) f
  (((cI μ fun x => f x^2).sub ((ipS o.c d c).mul 2)).add (o.dot c c)).c (fun _ => by simp only [c]; ring) (by simp only [c,sq]; /-> ⊢ ∫ (x : X), f x * f x ∂μ - 2 * ∑ x, ip μ (u x) f * ip μ (u x) f + ∑ x, ip μ (u x) f * ip μ (u x) f = ∫ (x : X), f x * f x ∂μ - ∑ x, ip μ (u x) f * ip μ (u x) f -/ ring)
lemma ON.bes [Fintype ι] (o : ON μ u) (d : Continuous f) : ∑ i, ip μ (u i) f^2≤∫ x, f x^2 ∂μ := sub_nonneg.1 ((o.res d).pos fun _ => sq_nonneg _)
def ten {n} (u : Fin n → ι → X → ℝ) (J : Fin n → ι) (x : Fin n → X) := ∏ i, u i (J i) (x i)
lemma ON.pi {n} {μ : Fin n → Measure X} [∀ i, CM (μ i)] {u : Fin n → ι → X → ℝ} (o : ∀ i, ON (μ i) (u i)) : ON (.pi μ) (ten u) :=
  ⟨fun J => continuous_finset_prod _ fun i _ => ((o i).c _).comp (continuous_apply i),fun J K => (HI.pi fun i => (o i).o (J i) (K i)).c (fun _ => prod_mul_distrib) (by simp [prod_boole,funext_iff])⟩
def ins {n} (i : Fin (n+1)) (t : X) (y : Fin n → X) : Fin (n+1) → X := i.insertNth t y
@[fun_prop] lemma insC {n} (i : Fin (n+1)) {a : Y → X} {b : Y → Fin n → X} (p : Continuous a) (q : Continuous b) : Continuous fun y => ins i (a y) (b y) := Continuous.finInsertNth (A:=fun _ => X) i p q
lemma HI.sl {n} {μ : Fin (n+1) → Measure X} [∀ i, CM (μ i)] {F v} (h : HI (.pi μ) F v) (i) : HI (.pi fun k => μ (Fin.succAbove i k)) (fun y => ∫ t, F (ins i t y) ∂μ i) v :=
  have p := h.mp (measurePreserving_piFinSuccAbove μ i).symm
  ⟨p.i.integral_prod_right,(integral_prod_symm _ p.i).symm.trans p.e⟩
lemma tenS {n} {μ : Fin (n+1) → Measure X} [∀ i, CM (μ i)] {u : Fin (n+1) → ι → X → ℝ} (o : ∀ i, ON (μ i) (u i)) {F} (d : Continuous F) (i : Fin (n+1)) (j J) :
    ip (.pi μ) (ten u (i.insertNth j J)) F=ip (.pi fun k => μ (i.succAbove k)) (ten (fun k => u (i.succAbove k)) J) fun y => ip (μ i) (u i j) fun t => F (ins i t y) := by
  refine (((cI (.pi μ) _ (((ON.pi o).c _).mul d)).sl i).c (fun y => ?_) rfl).e.symm
  --> y : Fin n → X
  --> ⊢ ∫ (t : X), (ten u (i.insertNth j J) * F) (ins i t y) ∂μ i = ten (fun k => u (i.succAbove k)) J y * (fun y => …) y
  simp only [ip,← integral_const_mul]; congr 1; ext t; simp [ten,ins,Fin.prod_univ_succAbove _ i]; /-> t : X  ⊢ (u i j t * ∏ x, u (i.succAbove x) (J x) (y x)) * F (i.insertNth t y) = (∏ x, u (i.succAbove x) (J x) (y x)) * (u i j t * F (i.insertNth t y)) -/ ring
lemma cpPi {n} {μ : Fin n → Measure X} [m : ∀ i, CM (μ i)] {u : Fin n → ι → X → ℝ} [Countable ι] (o : ∀ i, ON (μ i) (u i)) (c : ∀ i, Cp (μ i) (u i)) : Cp (.pi μ) (ten u) := by
  induction n with
  | zero =>
    --> μ : Fin 0 → Measure X;  m : ∀ (i : Fin 0), CM (μ i);  u : Fin 0 → ι → X → ℝ
    --> o : ∀ (i : Fin 0), ON (μ i) (u i);  c : ∀ (i : Fin 0), Cp (μ i) (u i)
    intro F d; convert hasSum_fintype (fun J => ip (.pi μ) (ten u J) F^2) using 1
    --> F : (Fin 0 → X) → ℝ;  d : Continuous F
    --> ⊢ ∫ (x : Fin 0 → X), F x ^ 2 ∂Measure.pi μ = ∑ b, ip (Measure.pi μ) (ten u b) F ^ 2
    simp [ip,ten,Measure.pi_of_empty μ]
  | succ n ih =>
    --> ih : ∀ {μ : Fin n → Measure X} [m : ∀ (i : Fin n), CM (μ i)] {u : Fin n → ι → X → ℝ}, (∀ (i : Fin n), ON (μ i) (u i)) → (∀ (i : Fin n), Cp (μ i) (u i)) → Cp (Measure.pi μ) (ten u)
    --> μ : Fin (n + 1) → Measure X;  m : ∀ (i : Fin (n + 1)), CM (μ i);  u : Fin (n + 1) → ι → X → ℝ
    --> o : ∀ (i : Fin (n + 1)), ON (μ i) (u i);  c : ∀ (i : Fin (n + 1)), Cp (μ i) (u i)
    intro F d
    --> F : (Fin (n + 1) → X) → ℝ;  d : Continuous F
    --> ⊢ HasSum (fun i => ip (Measure.pi μ) (ten u i) F ^ 2) (∫ (x : Fin (n + 1) → X), F x ^ 2 ∂Measure.pi μ)
    let a j y := ip (μ 0) (u 0 j) fun t => F (ins 0 t y)
    have ac j : Continuous (a j) := by have := (o 0).c j; /-> this : Continuous (u 0 j) -/ exact cP (by fun_prop)
    have p y : HasSum (fun j => a j y^2) _ := c 0 (fun t => F (ins 0 t y)) (by fun_prop)
    --> p : ∀ (y : Fin n → X), HasSum (fun j => a j y ^ 2) (∫ (x : X), F (ins 0 x y) ^ 2 ∂μ 0)
    have s := (cI (.pi μ) fun x => F x^2).sl 0
    --> s : HI (Measure.pi fun k => μ (Fin.succAbove 0 k)) (fun y => ∫ (t : X), F (ins 0 t y) ^ 2 ∂μ 0) (∫ (x : Fin (n + 1) → X), F x ^ 2 ∂Measure.pi μ)
    have q := hasSum_integral_of_dominated_convergence (μ:=.pi fun k => μ (Fin.succAbove 0 k)) (F:=fun j y => a j y^2) (fun j y => a j y^2) (fun j => ((ac j).pow 2).aestronglyMeasurable) (fun j => .of_forall fun _ => by simp) (.of_forall fun y => (p y).summable) (by simpa only [(p _).tsum_eq] using s.i) (.of_forall p)
    --> q : HasSum (fun n_1 => ∫ (a_1 : Fin n → X), a n_1 a_1 ^ 2 ∂Measure.pi fun k => μ (Fin.succAbove 0 k)) (∫ (a : Fin n → X), ∫ (x : X), F (ins 0 x a) ^ 2 ∂μ 0 ∂Measure.pi fun k => μ (Fin.succAbove 0 k))
    rw [s.e] at q
    --> q : HasSum … (∫ (x : Fin (n + 1) → X), F x ^ 2 ∂Measure.pi μ)
    have r j := ih (fun k => o (Fin.succAbove 0 k)) (fun k => c _) _ (ac j)
    --> r : ∀ (j : ι), HasSum (fun i => ip (Measure.pi fun k => μ (Fin.succAbove 0 k)) (ten (fun k => u (Fin.succAbove 0 k)) i) (a j) ^ 2) (∫ (x : Fin n → X), a j x ^ 2 ∂Measure.pi fun k => μ (Fin.succAbove 0 k))
    simp only [a,← tenS o d] at r
    --> r : ∀ (j : ι), HasSum (fun i => ip (Measure.pi μ) (ten u (Fin.insertNth 0 j i)) F ^ 2) (∫ (x : Fin n → X), (ip (μ 0) (u 0 j) fun t => F (ins 0 t x)) ^ 2 ∂…)
    rw [← (Fin.insertNthEquiv (fun _ => ι) 0).hasSum_iff]
    --> ⊢ HasSum (… ∘ ⇑(Fin.insertNthEquiv (fun x => ι) 0)) …
    have S := ((summable_prod_of_nonneg (f:=fun z : ι × (Fin n → ι) => ip (.pi μ) (ten u (Fin.insertNth 0 z.1 z.2)) F^2) fun _ => sq_nonneg _).2 ⟨fun j => (r j).summable,by simpa only [(r _).tsum_eq] using q.summable⟩).hasSum
    --> S : HasSum (fun z => ip (Measure.pi μ) (ten u (Fin.insertNth 0 z.1 z.2)) F ^ 2) (∑' (b : ι × (Fin n → ι)), ip (Measure.pi μ) (ten u (Fin.insertNth 0 b.1 b.2)) F ^ 2)
    rw [(S.prod_fiberwise r).unique q] at S; /-> S : HasSum … (∫ (x : Fin (n + 1) → X), F x ^ 2 ∂Measure.pi μ) -/ exact S
lemma occ [Fintype ι] (o : ON μ u) {n} {F : (Fin (n+1) → X) → ℝ} (d : Continuous F) (e : ι → ℝ) (e0 : ∀ j, 0≤e j) (i : Fin (n+1)) {Q v} (q : HI (.pi fun _ => μ) Q v)
    (h : ∀ y, ∑ j, e j*ip μ (u j) (fun t => F (ins i t y))^2≤∫ t, Q (ins i t y) ∂μ) : ∑ J : Fin (n+1) → ι, e (J i)*ip (.pi fun _ => μ) (ten (fun _ => u) J) F^2≤v := by
  have ac j : Continuous fun y => ip μ (u j) fun t => F (ins i t y) := by have := o.c j; /-> this : Continuous (u j) -/ exact cP (by fun_prop)
  refine le_trans ?_ ((HI.sum fun j => (cI _ _ ((ac j).pow 2)).mul (e j)).le (q.sl i) h)
  --> ⊢ … ≤ ∑ i_1, e i_1 * ∫ (x : Fin n → X), ((fun y => ip μ (u i_1) fun t => F (ins i t y)) ^ 2) x ∂Measure.pi fun k => μ
  rw [← (Fin.insertNthEquiv (fun _ => ι) i).sum_comp,Fintype.sum_prod_type]; refine sum_le_sum fun j _ => ?_
  --> j : ι;  x✝ : j ∈ univ
  --> ⊢ ∑ y, e ((Fin.insertNthEquiv (fun x => ι) i) (j, y) i) * ip (Measure.pi fun x => μ) (ten (fun x => u) ((Fin.insertNthEquiv (fun x => ι) i) (j, y))) F ^ 2 ≤ e j * ∫ (x : Fin n → X), ((fun y => ip μ (u j) fun t => F (ins i t y)) ^ 2) x ∂Measure.pi fun k => μ
  simp only [Fin.insertNthEquiv,Equiv.coe_fn_mk,Fin.insertNth_apply_same,tenS (fun _ => o) d,← mul_sum]
  --> ⊢ e j * ∑ i_1, (ip (Measure.pi fun k => μ) (ten (fun k => u) i_1) fun y => ip μ (u j) fun t => F (ins i t y)) ^ 2 ≤ …
  exact mul_le_mul_of_nonneg_left ((ON.pi fun _ => o).bes (ac j)) (e0 j)
lemma fermi [Fintype ι] (o : ON μ u) {N n up} {ψ : Fin n → (Fin N → X) → ℝ} (O : ON (.pi fun _ => μ) ψ) (P : ∀ a (i j : Fin N), i≠j → (i.val<up ↔ j.val<up) → ∀ x, ψ a (x∘Equiv.swap i j)= -ψ a x) (z : ι → ℝ) (z0 : ∀ j, 0≤z j) :
    ∑ a, ∑ J : Fin N → ι, (∏ i, z (J i))*ip (.pi fun _ => μ) (ten (fun _ => u) J) (ψ a)^2≤(∏ j, (1+z j))^2 := by
  let c a (J : Fin N → ι) := ip (.pi fun _ => μ) (ten (fun _ => u) J) (ψ a)
  have sw a J i j (h : i≠j) (q : i.val<up ↔ j.val<up) : c a (J∘Equiv.swap (i : Fin N) j)= -c a J := by
    simp only [c,ip]; rw [← integral_neg,← (measurePreserving_piCongrLeft (fun _ : Fin N => μ) (Equiv.swap i j)).symm.integral_comp']
    --> ⊢ (∫ (x : Fin N → X), ten (fun x => u) (J ∘ ⇑(Equiv.swap i j)) ((MeasurableEquiv.piCongrLeft (fun x => X) (Equiv.swap i j)).symm x) * ψ a ((MeasurableEquiv.piCongrLeft (fun x => X) (Equiv.swap i j)).symm x) ∂Measure.pi fun x => μ) = ∫ (a_1 : Fin N → X), -(ten (fun x => u) J a_1 * ψ a a_1) ∂Measure.pi fun x => μ
    congr 1; ext x
    --> x : Fin N → X  ⊢ … = -(ten (fun x => u) J x * ψ a x)
    change (∏ k, u (J (Equiv.swap i j k)) (x (Equiv.swap i j k)))*ψ a (x∘Equiv.swap i j)=_
    --> ⊢ (∏ k, u (J ((Equiv.swap i j) k)) (x ((Equiv.swap i j) k))) * ψ a (x ∘ ⇑(Equiv.swap i j)) = -(ten (fun x => u) J x * ψ a x)
    rw [P a i j h q,Equiv.prod_comp _ (fun k => u (J k) (x k)),mul_neg]; /-> ⊢ -((∏ i, u (J i) (x i)) * ψ a x) = -(ten (fun x => u) J x * ψ a x) -/ rfl
  let t (J : Fin N → ι) (i : Fin N) := (decide (i.val<up),J i)
  have ze a J (h : ¬(t J).Injective) : c a J=0 := by
    obtain ⟨i,j,e,h⟩ := Function.not_injective_iff.1 h
    --> i j : Fin N;  e : t J i = t J j;  h : i ≠ j
    simp only [t,Prod.mk.injEq,decide_eq_decide] at e
    --> e : (↑i < up ↔ ↑j < up) ∧ J i = J j
    have := sw a J i j h e.1
    --> this : c a (J ∘ ⇑(Equiv.swap i j)) = -c a J
    rw [show J∘Equiv.swap i j=J from funext (Equiv.apply_swap_eq_self e.2)] at this; /-> this : c a J = -c a J -/ linarith
  have pm (s : Equiv.Perm (Fin N)) : (∀ i, (s i).val<up ↔ i.val<up) → ∃ r : ℝ, ∀ a J, c a (J∘s)=r*c a J := by
    induction' e : s.support.card using Nat.strong_induction_on with m ih generalizing s
    --> m : ℕ
    --> ih : ∀ m_1 < m, ∀ (s : Equiv.Perm (Fin N)), #s.support = m_1 → (∀ (i : Fin N), ↑(s i) < up ↔ ↑i < up) → ∃ r, ∀ (a : Fin n) (J : Fin N → ι), c a (J ∘ ⇑s) = r * c a J
    --> e : #s.support = m
    intro h; by_cases q : ∀ i, s i=i
    --> h : ∀ (i : Fin N), ↑(s i) < up ↔ ↑i < up;  q : ∀ (i : Fin N), s i = i
    · exact ⟨1,by simp [Function.comp_def,q]⟩
    --> h : ∀ (i : Fin N), ↑(s i) < up ↔ ↑i < up;  q : ¬∀ (i : Fin N), s i = i
    obtain ⟨i,q⟩ := not_forall.1 q
    --> i : Fin N;  q : ¬s i = i
    obtain ⟨r,hr⟩ := ih _ (e ▸ Equiv.Perm.card_support_swap_mul q) (Equiv.swap i (s i)*s) rfl (fun k => by
      --> k : Fin N  ⊢ ↑((Equiv.swap i (s i) * s) k) < up ↔ ↑k < up
      have := h i; have := h k; rw [Equiv.Perm.mul_apply,Equiv.swap_apply_def]; /-> this✝ : ↑(s i) < up ↔ ↑i < up;  this : ↑(s k) < up ↔ ↑k < up  ⊢ ↑(if s k = i then s i else if s k = s i then i else s k) < up ↔ ↑k < up -/ split_ifs <;> omega)
    --> r : ℝ;  hr : ∀ (a : Fin n) (J : Fin N → ι), c a (J ∘ ⇑(Equiv.swap i (s i) * s)) = r * c a J
    refine ⟨-r,fun a J => ?_⟩
    --> a : Fin n;  J : Fin N → ι  ⊢ c a (J ∘ ⇑s) = -r * c a J
    have := hr a (J∘Equiv.swap i (s i)); rw [sw a J _ _ (Ne.symm q) (h i).symm] at this
    --> this : c a ((J ∘ ⇑(Equiv.swap i (s i))) ∘ ⇑(Equiv.swap i (s i) * s)) = r * -c a J
    simpa [Function.comp_def] using this
  have e : (∏ j, (1+z j))^2=∑ S : Finset (Bool × ι), ∏ p∈S, z p.2 := by rw [← powerset_univ,← prod_one_add]; /-> ⊢ (∏ j, (1 + z j)) ^ 2 = ∏ i, (1 + z i.2) -/ simp [Fintype.prod_prod_type]
  change ∑ a, ∑ J : Fin N → ι, _*c a J^2≤_
  --> ⊢ ∑ a, ∑ J, (∏ i, z (J i)) * c a J ^ 2 ≤ (∏ j, (1 + z j)) ^ 2
  rw [e,sum_comm,← sum_filter_of_ne (p:=fun J => (t J).Injective) (fun J _ h => by contrapose h; simp [ze _ J h]),← sum_fiberwise _ (fun J => univ.image (t J))]
  --> ⊢ ∑ j, ∑ i ∈ {x | Function.Injective (t x)} with image (t i) univ = j, ∑ x, (∏ i_1, z (i i_1)) * c x i ^ 2 ≤ ∑ S, ∏ p ∈ S, z p.2
  refine sum_le_sum fun S _ => ?_
  --> S : Finset (Bool × ι);  x✝ : S ∈ univ
  --> ⊢ ∑ i ∈ {x | Function.Injective (t x)} with image (t i) univ = S, ∑ x, (∏ i_1, z (i i_1)) * c x i ^ 2 ≤ ∏ p ∈ S, z p.2
  generalize hT : (univ.filter fun J => (t J).Injective).filter (fun J => univ.image (t J)=S)=T
  --> T : Finset (Fin N → ι);  hT : {J ∈ {J | Function.Injective (t J)} | image (t J) univ = S} = T
  --> ⊢ ∑ i ∈ T, ∑ x, (∏ i_1, z (i i_1)) * c x i ^ 2 ≤ ∏ p ∈ S, z p.2
  have m (J : T) : (t J).Injective ∧ univ.image (t J)=S := by obtain ⟨J,h⟩ := J; rw [← hT] at h; /-> J : Fin N → ι;  h✝ : J ∈ T;  h : J ∈ {J ∈ {J | Function.Injective (t J)} | image (t J) univ = S}  ⊢ Function.Injective (t ↑⟨J, h✝⟩) ∧ image (t ↑⟨J, h✝⟩) univ = S -/ simpa using h
  have w (J : T) : ∏ i, z (J.1 i)=∏ p∈S, z p.2 := by rw [← (m J).2,prod_image (m J).1.injOn]
  rw [← sum_coe_sort T]; simp only [w,← mul_sum]; refine mul_le_of_le_one_right (prod_nonneg fun _ _ => z0 _) ?_
  --> ⊢ ∑ i, ∑ i_1, c i_1 ↑i ^ 2 ≤ 1
  rcases isEmpty_or_nonempty T with h|⟨⟨K⟩⟩
  --> h : IsEmpty ↥T
  · rw [Fintype.sum_empty]; /-> ⊢ 0 ≤ 1 -/ norm_num
  --> K : ↥T
  have R (J : T) : ∃ r : ℝ, ∀ a, c a J=r*c a K := by
    have q i : ∃ k, t K k=t J i := by
      have := mem_image_of_mem (t J) (mem_univ i); rw [(m J).2,← (m K).2] at this; /-> this : t (↑J) i ∈ image (t ↑K) univ -/ simpa using this
    choose s q using q
    --> s : Fin N → Fin N;  q : ∀ (i : Fin N), t (↑K) (s i) = t (↑J) i
    obtain ⟨r,h⟩ := pm (Equiv.ofBijective s (Finite.injective_iff_bijective.1 fun i j h => (m J).1 (by rw [← q,← q,h]))) fun i => decide_eq_decide.1 (congrArg Prod.fst (q i))
    --> r : ℝ;  h : ∀ (a : Fin n) (J_1 : Fin N → ι), c a (J_1 ∘ ⇑(Equiv.ofBijective s ⋯)) = r * c a J_1
    exact ⟨r,fun a => by rw [← h]; /-> a : Fin n  ⊢ c a ↑J = c a (↑K ∘ ⇑(Equiv.ofBijective s ⋯)) -/ exact congrArg _ (funext fun i => (congrArg Prod.snd (q i)).symm)⟩
  choose r R using R
  --> r : ↥T → ℝ;  R : ∀ (J : ↥T) (a : Fin n), c a ↑J = r J * c a ↑K
  have o1 := ON.pi fun _ : Fin N => o
  --> o1 : ON (Measure.pi fun x => μ) (ten fun x => u)
  have o2 : ON (.pi fun _ => μ) fun J : T => ten (fun _ => u) J.1 := ⟨fun _ => o1.c _,fun I J => by simpa only [Subtype.ext_iff] using o1.o I J⟩
  --> o2 : ON (Measure.pi fun x => μ) fun J => ten (fun x => u) ↑J
  have B := O.bes (f:=fun x => ∑ J, r J*ten (fun _ => u) J.1 x) (by have := o1.c; /-> this : ∀ (i : Fin N → ι), Continuous (ten (fun x => u) i)  ⊢ Continuous fun x => ∑ J, r J * ten (fun x => u) (↑J) x -/ fun_prop)
  --> B : ∑ i, (ip (Measure.pi fun x => μ) (ψ i) fun x => ∑ J, r J * ten (fun x => u) (↑J) x) ^ 2 ≤ ∫ (x : Fin N → X), (∑ J, r J * ten (fun x => u) (↑J) x) ^ 2 ∂Measure.pi fun x => μ
  have v a : ip (.pi fun _ => μ) (ψ a) (fun x => ∑ J, r J*ten (fun _ => u) J.1 x)=(∑ J, r J^2)*c a K :=
    ((ipS o2.c (O.c a) r).c (fun _ => mul_comm _ _) (by rw [sum_mul]; sc J; change _*c a J=_; rw [R J]; ring)).e
  --> v : ∀ (a : Fin n), (ip (Measure.pi fun x => μ) (ψ a) fun x => ∑ J, r J * ten (fun x => u) (↑J) x) = (∑ J, r J ^ 2) * c a ↑K
  have D := (o2.dot r r).e; simp only [← sq] at D
  --> D : (∫ (x : Fin N → X), (∑ i, r i * ten (fun x => u) (↑i) x) ^ 2 ∂Measure.pi fun x => μ) = ∑ x, r x ^ 2
  simp only [v,D,mul_pow,← mul_sum] at B
  --> B : (∑ J, r J ^ 2) ^ 2 * ∑ i, c i ↑K ^ 2 ≤ ∑ J, r J ^ 2
  have : ∑ J : T, ∑ a, c a J^2=(∑ J, r J^2)*∑ a, c a K^2 := by rw [sum_mul_sum]; sc J; sc a; /-> J : ↥T;  x✝¹ : J ∈ univ;  a : Fin n;  x✝ : a ∈ univ  ⊢ c a ↑J ^ 2 = r J ^ 2 * c a ↑K ^ 2 -/ rw [R J,mul_pow]
  rw [this]; rcases (show 0≤∑ J, r J^2 by positivity).eq_or_lt with h|h
  --> h : 0 = ∑ J, r J ^ 2  ⊢ (∑ J, r J ^ 2) * ∑ a, c a ↑K ^ 2 ≤ 1
  · rw [← h]; /-> ⊢ 0 * ∑ a, c a ↑K ^ 2 ≤ 1 -/ simp
  --> h : 0 < ∑ J, r J ^ 2  ⊢ (∑ J, r J ^ 2) * ∑ a, c a ↑K ^ 2 ≤ 1
  · exact le_of_mul_le_mul_left (by linarith) h
end CMs
def hw (L : ℝ) (n : ℤ) (x : ℝ) := (cos (π/L*n*x)+sin (π/L*n*x))/√(2*L)
@[fun_prop] lemma hwC (L n) : Continuous (hw L n) := by unfold hw; /-> ⊢ Continuous fun x => (cos (π / L * ↑n * x) + sin (π / L * ↑n * x)) / √(2 * L) -/ fun_prop
lemma Ici' {a b : ℝ} (h : a≤b) (f : ℝ → ℝ) : ∫ x in Set.Icc a b, f x=∫ x in a..b, f x := by rw [integral_Icc_eq_integral_Ioc,intervalIntegral.integral_of_le h]
abbrev mI (a b : ℝ) := volume.restrict (Set.Icc a b)
lemma hwO {L} (h : 0<L) : ON (mI (-L) L) (hw L) := by
  refine ⟨hwC L,fun n m => ?_⟩
  --> n m : ℤ  ⊢ HI (mI (-L) L) (fun x => hw L n x * hw L m x) (if n = m then 1 else 0)
  have l : -L≤L := by linarith
  have p (k : ℤ) : (∫ x in -L..L, cos (π/L*k*x))=(if k=0 then 2*L else 0) ∧ ∫ x in -L..L, sin (π/L*k*x)=0 := by
    by_cases z : k=0
    --> z : k = 0
    · simp [z,two_mul]
    --> z : ¬k = 0
    have c : π/L*k≠0 := by positivity
    rw [intervalIntegral.integral_comp_mul_left cos c,intervalIntegral.integral_comp_mul_left sin c]
    --> ⊢ ((π / L * ↑k)⁻¹ • ∫ (x : ℝ) in π / L * ↑k * -L..π / L * ↑k * L, cos x = if k = 0 then 2 * L else 0) ∧ (π / L * ↑k)⁻¹ • ∫ (x : ℝ) in π / L * ↑k * -L..π / L * ↑k * L, sin x = 0
    simp [z,show π/L*k*L=k*π by field_simp]
  refine (((cI _ fun x => cos (π/L*(n-m:ℤ)*x)).add (cI _ fun x => sin (π/L*(n+m:ℤ)*x))).mul (2*L)⁻¹).c (fun x => ?_) ?_
  --> x : ℝ  ⊢ (2 * L)⁻¹ * (cos (π / L * ↑(n - m) * x) + sin (π / L * ↑(n + m) * x)) = hw L n x * hw L m x
  · rw [hw,hw,div_mul_div_comm,mul_self_sqrt (by positivity)]; push_cast; simp only [mul_sub,sub_mul,mul_add,add_mul,cos_sub,sin_add]; ring
  --> ⊢ (2 * L)⁻¹ * (∫ (x : ℝ), cos (π / L * ↑(n - m) * x) ∂mI (-L) L + ∫ (x : ℝ), sin (π / L * ↑(n + m) * x) ∂mI (-L) L) = if n = m then 1 else 0
  · simp only [Ici' l,p,sub_eq_zero,add_zero]; split_ifs <;> field_simp; /-> h✝ : ¬n = m  ⊢ 0 = 2 * L * 0 -/ simp
lemma hwP {L} (h : 0<L) : Cp (mI (-L) L) (hw L) := by
  intro f d
  --> f : ℝ → ℝ;  d : Continuous f
  --> ⊢ HasSum (fun i => ip (mI (-L) L) (hw L i) f ^ 2) (∫ (x : ℝ), f x ^ 2 ∂mI (-L) L)
  have l : -L<L := by linarith
  have C : Continuous fun x => (f x:ℂ) := by fun_prop
  have P := hasSum_sq_fourierCoeffOn l (f:=fun x => (f x:ℂ)) ((memLp_two_iff_integrable_sq_norm C.aestronglyMeasurable).2 (Continuous.integrableOn_Ioc (by fun_prop)))
  --> P : HasSum (fun i => ‖fourierCoeffOn l (fun x => ↑(f x)) i‖ ^ 2) ((L - -L)⁻¹ • ∫ (x : ℝ) in -L..L, ‖↑(f x)‖ ^ 2)
  let a (n : ℤ) := ∫ x, cos (π/L*n*x)*f x ∂mI (-L) L
  let b (n : ℤ) := ∫ x, sin (π/L*n*x)*f x ∂mI (-L) L
  have e n : ip (mI (-L) L) (hw L n) f=(√(2*L))⁻¹*(a n+b n) := ((((cI _ fun x => cos (π/L*n*x)*f x).add (cI _ fun x => sin (π/L*n*x)*f x)).mul _).c (fun _ => by unfold hw; ring) rfl).e
  have F n : fourierCoeffOn l (fun x => (f x:ℂ)) n=(1/(L- -L))•((a n:ℂ)-b n*Complex.I) := by
    rw [fourierCoeffOn_eq_integral]; congr 1
    --> ⊢ ∫ (x : ℝ) in -L..L, (fourier (-n)) ↑x • ↑(f x) = ↑(a n) - ↑(b n) * Complex.I
    simp only [a,b,Ici' l.le,← intervalIntegral.integral_ofReal,← intervalIntegral.integral_mul_const]
    --> ⊢ … = (∫ (x : ℝ) in -L..L, ↑(cos (π / L * ↑n * x) * f x)) - ∫ (x : ℝ) in -L..L, ↑(sin (π / L * ↑n * x) * f x) * Complex.I
    rw [← intervalIntegral.integral_sub (Continuous.intervalIntegrable (by fun_prop) _ _) (Continuous.intervalIntegrable (by fun_prop) _ _)]
    --> ⊢ … = ∫ (x : ℝ) in -L..L, ↑(cos (π / L * ↑n * x) * f x) - …
    congr 1; ext x; rw [fourier_coe_apply]
    --> x : ℝ  ⊢ Complex.exp (2 * ↑π * Complex.I * ↑(-n) * ↑x / ↑(L - -L)) • ↑(f x) = …
    rw [show 2*(π:ℂ)*Complex.I*(-n:ℤ)*x/(L- -L:ℝ)= -(π/L*n*x)*Complex.I by push_cast; ring,Complex.exp_mul_I]; simp; /-> ⊢ (Complex.cos (↑π / ↑L * ↑n * ↑x) + -(Complex.sin (↑π / ↑L * ↑n * ↑x) * Complex.I)) * ↑(f x) = Complex.cos (↑π / ↑L * ↑n * ↑x) * ↑(f x) - Complex.sin (↑π / ↑L * ↑n * ↑x) * ↑(f x) * Complex.I -/ ring
  have S : Summable fun n => ip (mI (-L) L) (hw L n) f^2 := summable_of_sum_le (c:=∫ x, f x^2 ∂mI (-L) L) (fun _ => sq_nonneg _) fun T => by
    --> T : Finset ℤ  ⊢ ∑ x ∈ T, ip (mI (-L) L) (hw L x) f ^ 2 ≤ ∫ (x : ℝ), f x ^ 2 ∂mI (-L) L
    rw [← sum_coe_sort]; /-> ⊢ ∑ i, ip (mI (-L) L) (hw L ↑i) f ^ 2 ≤ ∫ (x : ℝ), f x ^ 2 ∂mI (-L) L -/ exact ON.bes (u:=fun n : T => hw L n) ⟨fun _ => hwC _ _,fun i j => by simpa only [Subtype.ext_iff] using (hwO h).o i j⟩ d
  have Q := (S.hasSum.add ((Equiv.neg ℤ).hasSum_iff.2 S.hasSum)).div_const (4*L)
  --> Q : HasSum (fun i => (ip (mI (-L) L) (hw L i) f ^ 2 + ((fun n => ip (mI (-L) L) (hw L n) f ^ 2) ∘ ⇑(Equiv.neg ℤ)) i) / (4 * L)) ((∑' (b : ℤ), ip (mI (-L) L) (hw L b) f ^ 2 + ∑' (b : ℤ), ip (mI (-L) L) (hw L b) f ^ 2) / (4 * L))
  have := P.unique (Q.congr_fun fun n => by
    --> n : ℤ
    --> ⊢ ‖fourierCoeffOn l (fun x => ↑(f x)) n‖ ^ 2 = (ip (mI (-L) L) (hw L n) f ^ 2 + ((fun n => ip (mI (-L) L) (hw L n) f ^ 2) ∘ ⇑(Equiv.neg ℤ)) n) / (4 * L)
    simp only [Function.comp,e,F,norm_smul,mul_pow,inv_pow,sq_sqrt (show 0≤2*L by positivity),Complex.sq_norm,Real.norm_eq_abs,sq_abs]
    --> ⊢ (1 / (L - -L)) ^ 2 * Complex.normSq (↑(a n) - ↑(b n) * Complex.I) = ((2 * L)⁻¹ * (a n + b n) ^ 2 + (2 * L)⁻¹ * (a ((Equiv.neg ℤ) n) + b ((Equiv.neg ℤ) n)) ^ 2) / (4 * L)
    have : a (-n)=a n ∧ b (-n)= -b n := by simp [a,b,integral_neg]
    simp [Complex.normSq_apply,this]; /-> ⊢ ((L + L) ^ 2)⁻¹ * (a n * a n + b n * b n) = (L⁻¹ * 2⁻¹ * (a n + b n) ^ 2 + L⁻¹ * 2⁻¹ * (a n + -b n) ^ 2) / (4 * L) -/ ring)
  --> this : (L - -L)⁻¹ • ∫ (x : ℝ) in -L..L, ‖↑(f x)‖ ^ 2 = (∑' (b : ℤ), ip (mI (-L) L) (hw L b) f ^ 2 + ∑' (b : ℤ), ip (mI (-L) L) (hw L b) f ^ 2) / (4 * L)
  convert S.hasSum using 1
  --> ⊢ ∫ (x : ℝ), f x ^ 2 ∂mI (-L) L = ∑' (b : ℤ), ip (mI (-L) L) (hw L b) f ^ 2
  simp at this; field_simp at this; rw [Ici' l.le]; /-> this : (∫ (x : ℝ) in -L..L, f x ^ 2) * 4 = (1 + 1) ^ 2 * ∑' (b : ℤ), ip (mI (-L) L) (hw L b) f ^ 2  ⊢ ∫ (x : ℝ) in -L..L, f x ^ 2 = ∑' (b : ℤ), ip (mI (-L) L) (hw L b) f ^ 2 -/ linarith
lemma hwD (L n x) : HasDerivAt (hw L n) (π/L*n*hw L (-n) x) x :=
  have p := (hasDerivAt_id' x).const_mul (π/L*n)
  ((p.cos.fun_add p.sin).div_const _).congr_deriv (by simp [hw]; /-> ⊢ (-(sin (π / L * ↑n * x) * (π / L * ↑n)) + cos (π / L * ↑n * x) * (π / L * ↑n)) / (√2 * √L) = π / L * ↑n * ((cos (π / L * ↑n * x) + -sin (π / L * ↑n * x)) / (√2 * √L)) -/ ring)
def mB : Measure Space := volume.restrict Bx
instance cmB : CM mB where
  measure_univ_lt_top := by simpa [mB] using Bxc.measure_lt_top
  k := ⟨Bx,Bxc,Measure.restrict_restrict_of_subset le_rfl⟩
abbrev Z3 := Fin 3 → ℤ
def wb (m : Z3) (x : Space) := ∏ k : Fin 3, hw (LL k) (m k) (x k)
lemma wbS (m) : ContDiff ℝ (⊤:ℕ∞) (wb m) := by unfold wb hw; simp only [Fin.prod_univ_three]; /-> ⊢ ContDiff ℝ ↑⊤ fun x => (cos (π / LL ↑0 * ↑(m 0) * x.ofLp 0) + sin (π / LL ↑0 * ↑(m 0) * x.ofLp 0)) / √(2 * LL ↑0) * ((cos (π / LL ↑1 * ↑(m 1) * x.ofLp 1) + sin (π / LL ↑1 * ↑(m 1) * x.ofLp 1)) / √(2 * LL ↑1)) * ((cos (π / LL ↑2 * ↑(m 2) * x.ofLp 2) + sin (π / LL ↑2 * ↑(m 2) * x.ofLp 2)) / √(2 * LL ↑2)) -/ fun_prop
lemma mpB : MeasurePreserving (MeasurableEquiv.toLp 2 (Fin 3 → ℝ)).symm mB (.pi fun k : Fin 3 => mI (-LL k) (LL k)) := by
  rw [← Measure.restrict_pi_pi]
  --> ⊢ MeasurePreserving … mB ((Measure.pi fun k => volume).restrict (Set.univ.pi fun i => Set.Icc (-LL ↑i) (LL ↑i)))
  exact (EuclideanSpace.volume_preserving_symm_measurableEquiv_toLp (Fin 3)).restrict_preimage (.univ_pi fun _ => measurableSet_Icc)
lemma LL0 (k) : 0<LL k := one_pos.trans (LLp k)
lemma wbO : ON mB wb := ⟨fun m => (wbS m).continuous,fun m n => by
  --> ⊢ HI mB (fun x => wb m x * wb n x) (if m = n then 1 else 0)
  have p := ((ON.pi fun k : Fin 3 => hwO (LL0 k)).o m n).mp mpB
  --> p : HI mB (fun y => ten (fun k => hw (LL ↑k)) m ((MeasurableEquiv.toLp 2 (Fin 3 → ℝ)).symm y) * ten (fun k => hw (LL ↑k)) n ((MeasurableEquiv.toLp 2 (Fin 3 → ℝ)).symm y)) (if m = n then 1 else 0)
  exact p.c (fun _ => rfl) (by congr)⟩
lemma wbP : Cp mB wb := fun f d => by
  --> ⊢ HasSum (fun i => ip mB (wb i) f ^ 2) (∫ (x : Space), f x ^ 2 ∂mB)
  have := cpPi (fun k : Fin 3 => hwO (LL0 k)) (fun k => hwP (LL0 k)) (fun x => f (WithLp.toLp 2 x)) (by fun_prop)
  --> this : HasSum (fun i => (ip (Measure.pi fun k => mI (-LL ↑k) (LL ↑k)) (ten (fun k => hw (LL ↑k)) i) fun x => f (WithLp.toLp 2 x)) ^ 2) (∫ (x : Fin 3 → ℝ), f (WithLp.toLp 2 x) ^ 2 ∂Measure.pi fun k => mI (-LL ↑k) (LL ↑k))
  simp only [ip,← mpB.integral_comp'] at this; /-> this : HasSum (fun i => (∫ (x : WithLp 2 (Fin 3 → ℝ)), ten (fun k => hw (LL ↑k)) i ((MeasurableEquiv.toLp 2 (Fin 3 → ℝ)).symm x) * f (WithLp.toLp 2 ((MeasurableEquiv.toLp 2 (Fin 3 → ℝ)).symm x)) ∂mB) ^ 2) (∫ (x : WithLp 2 (Fin 3 → ℝ)), f (WithLp.toLp 2 ((MeasurableEquiv.toLp 2 (Fin 3 → ℝ)).symm x)) ^ 2 ∂mB) -/ exact this
structure TF (f : Space → ℝ) : Prop where
  d : ContDiff ℝ (⊤:ℕ∞) f
  z : ∀ x∉Bx, f x=0
lemma TF.k {f} (h : TF f) : HasCompactSupport f := .intro Bxc h.z
def gs (f : Space → ℝ) (x : Space) := ∑ k, fderiv ℝ f x (ee k)^2
lemma gsC {f} (d : ContDiff ℝ (⊤:ℕ∞) f) : Continuous (gs f) := by have := dCont d; unfold gs; fun_prop
def tau (m : Z3) := ∑ k : Fin 3, (π/LL k*m k)^2
lemma wbK {f} (h : TF f) : HasSum (fun m => tau m*ip mB (wb m) f^2) (∫ x, gs f x ∂mB) := by
  have c k : Continuous fun x => fderiv ℝ f x (ee k) := (dCont h.d).clm_apply continuous_const
  simp only [gs,tau,sum_mul]; rw [(HI.sum fun k => cI mB (fun x => fderiv ℝ f x (ee k)^2) ((c k).pow 2)).e]
  --> ⊢ HasSum (fun m => ∑ i, (π / LL ↑i * ↑(m i)) ^ 2 * ip mB (wb m) f ^ 2) (∑ i, ∫ (x : Space), (fderiv ℝ f x) (ee i) ^ 2 ∂mB)
  refine hasSum_sum fun k _ => ?_
  --> k : Fin 3;  x✝ : k ∈ univ
  --> ⊢ HasSum (fun m => (π / LL ↑k * ↑(m k)) ^ 2 * ip mB (wb m) f ^ 2) (∫ (x : Space), (fderiv ℝ f x) (ee k) ^ 2 ∂mB)
  let F (m : Z3) := Function.update m k (-m k)
  have I : F.Involutive := fun m => by simp [F]
  have D m x : fderiv ℝ (wb (F m)) x (ee k)= -(π/LL k*m k)*wb m x := by
    refine (lineD (wbS _) x _).unique ?_
    --> ⊢ HasDerivAt (fun t => wb (F m) (x + t • ee k)) (-(π / LL ↑k * ↑(m k)) * wb m x) 0
    simp only [wb,Fin.prod_univ_succAbove _ k]
    --> ⊢ HasDerivAt (fun t => hw (LL ↑k) (F m k) ((x + t • ee k).ofLp k) * ∏ i, hw (LL ↑(k.succAbove i)) (F m (k.succAbove i)) ((x + t • ee k).ofLp (k.succAbove i))) (-(π / LL ↑k * ↑(m k)) * (hw (LL ↑k) (m k) (x.ofLp k) * ∏ i, hw (LL ↑(k.succAbove i)) (m (k.succAbove i)) (x.ofLp (k.succAbove i)))) 0
    simpa [F,mul_assoc] using ((hwD (LL k) (-m k) _).comp (0:ℝ) ((hasDerivAt_id' (0:ℝ)).const_add (x k))).mul_const (∏ j, hw (LL (k.succAbove j)) (m (k.succAbove j)) (x (k.succAbove j)))
  refine ((I.toPerm F).hasSum_iff.2 (wbP _ (c k))).congr_fun fun m => ?_
  --> m : Z3
  --> ⊢ … = ((fun i => (ip mB (wb i) fun x => (fderiv ℝ f x) (ee k)) ^ 2) ∘ ⇑(Function.Involutive.toPerm F I)) m
  rw [← mul_pow]; refine congrArg (·^2) ?_
  --> ⊢ π / LL ↑k * ↑(m k) * ip mB (wb m) f = ip mB (wb ((Function.Involutive.toPerm F I) m)) fun x => (fderiv ℝ f x) (ee k)
  change _=∫ x in Bx, wb (F m) x*_
  --> ⊢ π / LL ↑k * ↑(m k) * ip mB (wb m) f = ∫ (x : Space) in Bx, wb (F m) x * (fderiv ℝ f x) (ee k)
  rw [ip,mB,setIntegral_eq_integral_of_forall_compl_eq_zero (fun x q => by simp [h.z x q]),setIntegral_eq_integral_of_forall_compl_eq_zero (fun x q => by
    --> x : Space;  q : x ∉ Bx  ⊢ wb (F m) x * (fderiv ℝ f x) (ee k) = 0
    have : x∉tsupport f := fun r => q (closure_minimal (Function.support_subset_iff'.2 h.z) Bxc.isClosed r)
    simp [fderiv_of_notMem_tsupport ℝ this]),integral_mul_fderiv_eq_neg_fderiv_mul_of_integrable]
  --> ⊢ π / LL ↑k * ↑(m k) * ∫ (x : Space), wb m x * f x ∂volume = -∫ (x : Space), (fderiv ℝ (wb (F m)) x) (ee k) * f x
  · simp only [D,neg_mul,integral_neg,neg_neg,mul_assoc,integral_const_mul]
  --> ⊢ Integrable (fun x => (fderiv ℝ (wb (F m)) x) (ee k) * f x) volume
  · exact (((dCont (wbS _)).clm_apply continuous_const).mul h.d.continuous).integrable_of_hasCompactSupport h.k.mul_left
  --> ⊢ Integrable (fun x => wb (F m) x * (fderiv ℝ f x) (ee k)) volume
  · exact ((wbO.c _).mul (c k)).integrable_of_hasCompactSupport (h.k.fderiv_apply ℝ _).mul_left
  --> ⊢ Integrable (fun x => wb (F m) x * f x) volume
  · exact ((wbO.c _).mul h.d.continuous).integrable_of_hasCompactSupport h.k.mul_left
  --> ⊢ ∀ x ∈ tsupport f, DifferentiableAt ℝ (wb (F m)) x
  · intros; /-> x✝ : Space;  a✝ : x✝ ∈ tsupport f  ⊢ DifferentiableAt ℝ (wb (F m)) x✝ -/ exact (wbS _).differentiable (by simp) _
  --> ⊢ ∀ x ∈ tsupport (wb (F m)), DifferentiableAt ℝ f x
  · intros; /-> x✝ : Space;  a✝ : x✝ ∈ tsupport (wb (F m))  ⊢ DifferentiableAt ℝ f x✝ -/ exact h.d.differentiable (by simp) _
lemma theta {a : ℝ} (h : 0<a) (S : Finset ℤ) : ∑ n∈S, exp (-a*(n:ℝ)^2)≤1+√(π/a) := …  -- left out, as it's proved elsewhere
lemma theta3 (h : 0<ep) (S : Finset Z3) : ∑ m∈S, exp (-10*(ep*tau m))≤Th := by
  refine (sum_le_sum_of_subset_of_nonneg (t:=Fintype.piFinset fun k => S.image (· k)) (fun m h => Fintype.mem_piFinset.2 fun k => mem_image_of_mem _ h) fun _ _ _ => (exp_pos _).le).trans ?_
  --> ⊢ ∑ i ∈ Fintype.piFinset fun k => image (fun x => x k) S, rexp (-10 * (ep * tau i)) ≤ Th
  have e m : exp (-10*(ep*tau m))=∏ k : Fin 3, exp (-(10*ep*(π/LL k)^2)*(m k:ℝ)^2) := by rw [← exp_sum,tau,mul_sum,mul_sum]; congr 1; sc k; /-> k : Fin 3;  x✝ : k ∈ univ  ⊢ -10 * (ep * (π / LL ↑k * ↑(m k)) ^ 2) = -(10 * ep * (π / LL ↑k) ^ 2) * ↑(m k) ^ 2 -/ ring
  simp only [e]; rw [← prod_univ_sum _ (fun (k : Fin 3) (n : ℤ) => exp (-(10*ep*(π/LL k)^2)*(n:ℝ)^2)),Th,prod_range]
  --> ⊢ ∏ i, ∑ j ∈ image (fun x => x i) S, rexp (-(10 * ep * (π / LL ↑i) ^ 2) * ↑j ^ 2) ≤ ∏ i, (1 + √(π / (10 * ep * (π / LL ↑i) ^ 2)))
  exact prod_le_prod (fun _ _ => by positivity) fun k _ => theta (by have := LL0 k; positivity) _

end PartM
section PartN
lemma FF0 (x) : 0≤FF x := log_nonneg (by linarith [exp_pos (-10*x)])
lemma FFa {x y} (h : x≤y) : FF y≤FF x := log_le_log (by positivity) (by linarith [exp_le_exp.2 (show -10*y≤ -10*x by linarith)])
lemma FFe (x) : FF x≤exp (-10*x) := (log_le_sub_one_of_pos (by positivity)).trans (by simp)
lemma finAr {E p X Z s q C e : ℝ} (j : (1+10*(E+41000))*p-10*X≤Z) (t : |1+10*(E+41000)| *(1-s)<0.01) (o : X≤q+(41000+41/1000000)) (n : q+C*1≤e) (h : E=e-C) (a : s≤p) (b : p≤1) : 42/43≤Z := by
  have x := mul_le_mul (le_abs_self (1+10*(E+41000))) (sub_le_sub_left a 1) (sub_nonneg.2 b) (abs_nonneg _)
  --> x : (1 + 10 * (E + 41000)) * (1 - p) ≤ |1 + 10 * (E + 41000)| * (1 - s)
  have y := x.trans_lt t
  --> y : (1 + 10 * (E + 41000)) * (1 - p) < 1e-2
  norm_num at y
  --> y : (1 + 10 * (E + 41000)) * (1 - p) < 1 / 100
  linarith
lemma FFt (x) : ∃ s, ∀ y, FF x+s*(y-x)≤FF y := by
  have p := exp_pos (-10*x)
  --> p : 0 < rexp (-10 * x)
  refine ⟨-10*(exp (-10*x)/(1+exp (-10*x))),fun y => ?_⟩
  --> y : ℝ  ⊢ FF x + -10 * (rexp (-10 * x) / (1 + rexp (-10 * x))) * (y - x) ≤ FF y
  have cv := convexOn_exp.2
  --> cv : ∀ ⦃x : ℝ⦄, x ∈ Set.univ → ∀ ⦃y : ℝ⦄, y ∈ Set.univ → ∀ ⦃a b : ℝ⦄, 0 ≤ a → 0 ≤ b → a + b = 1 → rexp (a • x + b • y) ≤ a • rexp x + b • rexp y
  have := @cv 0 trivial (-10*y- -10*x) trivial (1/(1+exp (-10*x))) (exp (-10*x)/(1+exp (-10*x))) (by positivity) (by positivity) (by field_simp)
  --> this : rexp ((1 / (1 + rexp (-10 * x))) • 0 + (rexp (-10 * x) / (1 + rexp (-10 * x))) • (-10 * y - -10 * x)) ≤ (1 / (1 + rexp (-10 * x))) • rexp 0 + (rexp (-10 * x) / (1 + rexp (-10 * x))) • rexp (-10 * y - -10 * x)
  unfold FF; rw [le_log_iff_exp_le (by positivity),exp_add,exp_log (by positivity),← le_div_iff₀' (by positivity)]
  --> ⊢ rexp (-10 * (rexp (-10 * x) / (1 + rexp (-10 * x))) * (y - x)) ≤ (1 + rexp (-10 * y)) / (1 + rexp (-10 * x))
  simp only [smul_eq_mul,exp_sub,exp_zero] at this
  --> this : rexp (1 / (1 + rexp (-10 * x)) * 0 + rexp (-10 * x) / (1 + rexp (-10 * x)) * (-10 * y - -10 * x)) ≤ 1 / (1 + rexp (-10 * x)) * 1 + rexp (-10 * x) / (1 + rexp (-10 * x)) * (rexp (-10 * y) / rexp (-10 * x))
  refine le_trans (exp_le_exp.2 (le_of_eq (by ring))) (this.trans_eq (by field_simp))
lemma FFj {ι} [Fintype ι] (p y : ι → ℝ) (b) (h : ∀ i, 0≤p i) (s : ∑ i, p i≤1) : FF ((1-∑ i, p i)*b+∑ i, p i*y i)≤(1-∑ i, p i)*FF b+∑ i, p i*FF (y i) := by
  generalize e : (1-∑ i, p i)*b+∑ i, p i*y i=x
  --> x : ℝ;  e : (1 - ∑ i, p i) * b + ∑ i, p i * y i = x
  --> ⊢ FF x ≤ (1 - ∑ i, p i) * FF b + ∑ i, p i * FF (y i)
  obtain ⟨t,q⟩ := FFt x
  --> t : ℝ;  q : ∀ (y : ℝ), FF x + t * (y - x) ≤ FF y
  have : ∑ i, (p i*(FF x-t*x)+t*(p i*y i))≤∑ i, p i*FF (y i) := sum_le_sum fun i _ => by nlinarith [h i,q (y i)]
  rw [sum_add_distrib,← sum_mul,← mul_sum] at this
  --> this : (∑ i, p i) * (FF x - t * x) + t * ∑ i, p i * y i ≤ ∑ i, p i * FF (y i)
  have r := mul_le_mul_of_nonneg_left (q b) (sub_nonneg.2 s)
  --> r : (1 - ∑ i, p i) * (FF x + t * (b - x)) ≤ (1 - ∑ i, p i) * FF b
  linear_combination this+r-t*e
lemma diagO {ι} [Fintype ι] [DecidableEq ι] (A : Matrix ι ι ℝ) (h : A.IsHermitian) : ∃ (U : ι → ι → ℝ) (e : ι → ℝ), (∀ i j, ∑ m, U i m*U j m=if i=j then 1 else 0) ∧ (∀ m n, ∑ j, U j m*U j n=if m=n then 1 else 0) ∧ ∀ c : ι → ℝ, ∑ m, ∑ n, c m*c n*A m n=∑ j, e j*(∑ m, U j m*c m)^2 := by
  let U j m := h.eigenvectorUnitary.1 m j
  refine ⟨U,h.eigenvalues,fun i j => congrFun₂ h.eigenvectorUnitary.2.1 i j,fun i j => congrFun₂ h.eigenvectorUnitary.2.2 i j,fun c => ?_⟩
  --> c : ι → ℝ  ⊢ ∑ m, ∑ n, c m * c n * A m n = ∑ j, h.eigenvalues j * (∑ m, U j m * c m) ^ 2
  have e m n : A m n=∑ j, U j m*h.eigenvalues j*U j n := by
    conv_lhs => rw [h.spectral_theorem]
    --> ⊢ ((Unitary.conjStarAlgAut ℝ (Matrix ι ι ℝ)) h.eigenvectorUnitary) (Matrix.diagonal (RCLike.ofReal ∘ h.eigenvalues)) m n = …
    simp [U,Matrix.mul_apply,Matrix.diagonal_apply]
  simp only [e,sq,sum_mul_sum]; simp only [mul_sum]; symm; rw [sum_comm]; sc m; rw [sum_comm]; sc n; sc j; /-> m : ι;  x✝² : m ∈ univ;  n : ι;  x✝¹ : n ∈ univ;  j : ι;  x✝ : j ∈ univ  ⊢ h.eigenvalues j * (U j m * c m * (U j n * c n)) = c m * c n * (U j m * h.eigenvalues j * U j n) -/ ring
def Lin (l : (Space → ℝ) → ℝ) := ∀ (f h : Space → ℝ) (c : ℝ), Continuous f → Continuous h → l (fun x => c*f x+h x)=c*l f+l h
lemma Lin.sum {l} (h : Lin l) {ι} (S : Finset ι) (c : ι → ℝ) {u : ι → Space → ℝ} (d : ∀ i, Continuous (u i)) : l (fun x => ∑ i∈S, c i*u i x)=∑ i∈S, c i*l (u i) := by
  induction S using Finset.cons_induction with
  --> ⊢ (l fun x => ∑ i ∈ ∅, c i * u i x) = ∑ i ∈ ∅, c i * l (u i)
  | empty => simpa using h (fun _ => 0) (fun _ => 0) (-1) continuous_const continuous_const
  --> a : ι;  n : a ∉ S;  ih : (l fun x => ∑ i ∈ S, c i * u i x) = ∑ i ∈ S, c i * l (u i)
  --> ⊢ (l fun x => ∑ i ∈ cons a S n, c i * u i x) = ∑ i ∈ cons a S n, c i * l (u i)
  | cons a S n ih => simp only [sum_cons]; /-> ⊢ (l fun x => c a * u a x + ∑ i ∈ S, c i * u i x) = c a * l (u a) + ∑ i ∈ S, c i * l (u i) -/ rw [h _ _ _ (d a) (by fun_prop),ih]
def hd (W f : Space → ℝ) (x : Space) := 1/2*gs f x+W x*f x^2-att x*f x^2
lemma hdI {W f} (c : Continuous W) (h : TF f) : Integrable (hd W f) mB := by
  have d := h.d.continuous
  --> d : Continuous f
  exact ((((cI mB _ (gsC h.d)).mul (1/2)).add (cI mB fun x => W x*f x^2)).sub ((((hI (invI d h.k (Nu 0)).restrict).mul 24).add ((hI (invI d h.k (Nu 1)).restrict).mul 17)).c (fun _ => by unfold att; ring) rfl)).i
def Good (W : Space → ℝ) (S : Finset Z3) := ∃ (u : S → Space → ℝ) (e : S → ℝ), ON mB u ∧ (∀ m : S, ∃ c : S → ℝ, ∀ x, wb m x=∑ j, c j*u j x) ∧ (∀ j, 0≤e j+1000) ∧ ∑ j, FF (e j)≤BB ∧ ∀ f, TF f → ∑ j, e j*ip mB (u j) f^2≤(∫ x, hd W f x ∂mB)+0.000001*∫ x, f x^2 ∂mB
lemma oneB {κ} [Fintype κ] (W) (l : κ → (Space → ℝ) → ℝ) (a : κ → ℝ) (li : ∀ k, Lin (l k)) (a0 : ∀ k, 0≤a k ∧ a k≤1000) (e0 : 0<ep) (g0 : 0<gap)
    (B : ∀ f, Continuous f → ∑ k, l k f^2≤∫ x, f x^2 ∂mB) (hB : BB=exp (-10*gap)*Th+∑ k, FF (gap-a k))
    (h : ∀ f, TF f → gap*(∫ x, f x^2 ∂mB)+ep*(∫ x, gs f x ∂mB)-∑ k, a k*l k f^2≤∫ x, hd W f x ∂mB) : ∀ᶠ S in Filter.atTop, Good W S := by
  have fin := (summable_of_sum_le (fun _ => (exp_pos _).le) (theta3 e0)).tendsto_cofinite_zero.eventually (gt_mem_nhds (exp_pos (-10*10^12)))
  --> fin : ∀ᶠ (x : Z3) in Filter.cofinite, rexp (-10 * (ep * tau x)) < rexp (-10 * 10 ^ 12)
  filter_upwards [Filter.eventually_ge_atTop (Filter.eventually_cofinite.1 fin).toFinset] with S hS
  --> S : Finset Z3;  hS : ⋯.toFinset ⊆ S
  have big m (n : m∉S) : 10^12≤ep*tau m := by
    contrapose! n; apply hS; simp only [Set.Finite.mem_toFinset,Set.mem_setOf_eq,exp_lt_exp]; /-> n : ep * tau m < 10 ^ 12  ⊢ ¬-10 * (ep * tau m) < -10 * 10 ^ 12 -/ linarith
  have o : ON mB fun m : S => wb m := ⟨fun _ => wbO.c _,fun i j => by simpa only [Subtype.ext_iff] using wbO.o i j⟩
  have wc := wbO.c
  --> wc : ∀ (i : Z3), Continuous (wb i)
  let t (m : S) := gap+ep*tau m
  obtain ⟨U,e,r,c,q⟩ := diagO (Matrix.of fun m n : S => (if m=n then t m else 0)-∑ k, a k*(l k (wb m)*l k (wb n))) (by
    --> ⊢ (Matrix.of fun m n => (if m = n then t m else 0) - ∑ k, a k * (l k (wb ↑m) * l k (wb ↑n))).IsHermitian
    ext m n; by_cases z : m=n
    --> m n : ↥S;  z : m = n
    --> ⊢ ….conjTranspose m n = Matrix.of (fun m n => (if m = n then t m else 0) - ∑ k, a k * (l k (wb ↑m) * l k (wb ↑n))) m n
    · simp [z]
    --> m n : ↥S;  z : ¬m = n
    --> ⊢ ….conjTranspose m n = Matrix.of (fun m n => (if m = n then t m else 0) - ∑ k, a k * (l k (wb ↑m) * l k (wb ↑n))) m n
    · simp [z,Ne.symm z,mul_comm])
  --> U : ↥S → ↥S → ℝ;  e : ↥S → ℝ;  r : ∀ (i j : ↥S), ∑ m, U i m * U j m = if i = j then 1 else 0
  --> c : ∀ (m n : ↥S), ∑ j, U j m * U j n = if m = n then 1 else 0
  --> q : ∀ (c : ↥S → ℝ), ∑ m, ∑ n, c m * c n * Matrix.of (fun m n => (if m = n then t m else 0) - ∑ k, a k * (l k (wb ↑m) * l k (wb ↑n))) m n = ∑ j, e j * (∑ m, U j m * c m) ^ 2
  have Q (v : S → ℝ) : ∑ j, e j*(∑ m, U j m*v m)^2=∑ m, v m^2*t m-∑ k, a k*l k (fun x => ∑ m, v m*wb m x)^2 := by
    rw [← q]; simp only [Matrix.of_apply,mul_sub,sum_sub_distrib]; congr 1
    --> ⊢ (∑ x, ∑ x_1, v x * v x_1 * if x = x_1 then t x else 0) = ∑ m, v m ^ 2 * t m
    · simp [sq]
    --> ⊢ ∑ x, ∑ x_1, v x * v x_1 * ∑ k, a k * (l k (wb ↑x) * l k (wb ↑x_1)) = …
    simp only [(li _).sum _ _ o.c,sq,sum_mul_sum]; simp only [mul_sum]; symm; rw [sum_comm]; sc m; rw [sum_comm]; sc n; sc j; /-> m : ↥S;  x✝² : m ∈ univ;  n : ↥S;  x✝¹ : n ∈ univ;  j : κ;  x✝ : j ∈ univ  ⊢ a j * (v m * l j (wb ↑m) * (v n * l j (wb ↑n))) = v m * v n * (a j * (l j (wb ↑m) * l j (wb ↑n))) -/ ring
  let u j x := ∑ m, U j m*wb m x
  have O : ON mB u := ⟨fun j => by fun_prop,fun i j => r i j ▸ o.dot _ _⟩
  have E j : e j=∑ m, U j m^2*t m-∑ k, a k*l k (u j)^2 := by rw [← Q]; simp only [r]; /-> ⊢ e j = ∑ x, e x * (if x = j then 1 else 0) ^ 2 -/ simp
  have r1 j : ∑ m, U j m^2=1 := by simp only [sq,r,if_true]
  have c1 m : ∑ j, U j m^2=1 := by simp only [sq,c,if_true]
  have p1 j : ∑ k, l k (u j)^2≤1 := (B _ (O.c j)).trans (by simp only [sq,(O.o j j).e]; /-> j : ↥S  ⊢ (if True then 1 else 0) ≤ 1 -/ simp)
  have p2 k : ∑ j, l k (u j)^2≤1 := by
    have := (single_le_sum (fun _ _ => sq_nonneg _) (mem_univ k)).trans (B (fun x => ∑ j, l k (u j)*u j x) (by fun_prop))
    --> this : (l k fun x => ∑ j, l k (u j) * u j x) ^ 2 ≤ ∫ (x : Space), (∑ j, l k (u j) * u j x) ^ 2 ∂mB
    simp only [sq] at this ⊢; rw [(li k).sum _ _ O.c,(O.dot _ _).e] at this; /-> this : (∑ i, l k (u i) * l k (u i)) * ∑ i, l k (u i) * l k (u i) ≤ ∑ i, l k (u i) * l k (u i)  ⊢ ∑ x, l k (u x) * l k (u x) ≤ 1 -/ nlinarith
  have tg j : gap≤∑ m, U j m^2*t m := by
    rw [← one_mul gap,← r1 j,sum_mul]; gcongr with m; /-> m : ↥S;  a✝ : m ∈ univ  ⊢ gap ≤ t m -/ exact le_add_of_nonneg_right (by unfold tau; /-> ⊢ 0 ≤ ep * ∑ k, (π / LL ↑k * ↑(↑m k)) ^ 2 -/ positivity)
  refine ⟨u,e,O,fun m => ⟨(U · m),fun x => ?_⟩,fun j => ?_,?_,fun f hf => ?_⟩
  --> m : ↥S;  x : Space  ⊢ wb (↑m) x = ∑ j, (fun x => U x m) j * u j x
  · simp only [u,mul_sum]; rw [sum_comm]; simp only [← mul_assoc,← sum_mul,c]; /-> ⊢ wb (↑m) x = ∑ x_1, (if m = x_1 then 1 else 0) * wb (↑x_1) x -/ simp
  --> j : ↥S  ⊢ 0 ≤ e j + 1000
  · have : ∑ k, a k*l k (u j)^2≤1000*∑ k, l k (u j)^2 := by rw [mul_sum]; gcongr with k; /-> k : κ;  a✝ : k ∈ univ  ⊢ a k ≤ 1000 -/ exact (a0 k).2
    linarith [E j,tg j,p1 j]
  --> ⊢ ∑ j, FF (e j) ≤ BB
  · have b j : FF (e j)≤∑ m, U j m^2*FF (t m)+∑ k, l k (u j)^2*FF (gap-a k) := by
      have x := FFj (U j ·^2) t 0 (fun _ => sq_nonneg _) (r1 j).le
      --> x : FF ((1 - ∑ i, U j i ^ 2) * 0 + ∑ i, U j i ^ 2 * t i) ≤ (1 - ∑ i, U j i ^ 2) * FF 0 + ∑ i, U j i ^ 2 * FF (t i)
      simp only [r1,sub_self,zero_mul,zero_add] at x
      --> x : FF (∑ i, U j i ^ 2 * t i) ≤ ∑ i, U j i ^ 2 * FF (t i)
      have g := tg j; rw [E]; generalize ∑ m, U j m^2*t m=b at x g
      --> b : ℝ;  x : FF b ≤ ∑ i, U j i ^ 2 * FF (t i);  g : gap ≤ b
      --> ⊢ FF (b - ∑ k, a k * l k (u j) ^ 2) ≤ ∑ m, U j m ^ 2 * FF (t m) + ∑ k, l k (u j) ^ 2 * FF (gap - a k)
      have y := FFj (l · (u j)^2) (b-a ·) b (fun _ => sq_nonneg _) (p1 j)
      --> y : FF ((1 - ∑ i, l i (u j) ^ 2) * b + ∑ i, l i (u j) ^ 2 * (b - a i)) ≤ (1 - ∑ i, l i (u j) ^ 2) * FF b + ∑ i, l i (u j) ^ 2 * FF (b - a i)
      refine le_trans (le_of_eq (congrArg FF ?_)) (y.trans (add_le_add (le_trans ?_ x) (sum_le_sum fun k _ => mul_le_mul_of_nonneg_left (FFa (by linarith)) (sq_nonneg _))))
      --> ⊢ b - ∑ k, a k * l k (u j) ^ 2 = (1 - ∑ i, l i (u j) ^ 2) * b + ∑ i, l i (u j) ^ 2 * (b - a i)
      · simp only [mul_sub,sum_sub_distrib,← sum_mul,mul_comm (a _)]; /-> ⊢ b - ∑ x, l x (u j) ^ 2 * a x = (1 - ∑ i, l i (u j) ^ 2) * b + ((∑ i, l i (u j) ^ 2) * b - ∑ x, l x (u j) ^ 2 * a x) -/ ring
      --> ⊢ (1 - ∑ i, l i (u j) ^ 2) * FF b ≤ FF b
      · exact mul_le_of_le_one_left (FF0 _) (sub_le_self _ (by positivity))
    refine (sum_le_sum fun j _ => b j).trans ?_
    --> ⊢ ∑ i, (∑ m, U i m ^ 2 * FF (t m) + ∑ k, l k (u i) ^ 2 * FF (gap - a k)) ≤ BB
    rw [sum_add_distrib,hB]; apply add_le_add <;> rw [sum_comm] <;> simp only [← sum_mul,c1,one_mul]
    --> ⊢ ∑ x, FF (t x) ≤ rexp (-10 * gap) * Th
    · refine le_trans ?_ (mul_le_mul_of_nonneg_left (theta3 e0 S) (exp_pos _).le)
      --> ⊢ ∑ x, FF (t x) ≤ rexp (-10 * gap) * ∑ m ∈ S, rexp (-10 * (ep * tau m))
      rw [← sum_coe_sort S,mul_sum]; /-> ⊢ ∑ x, FF (t x) ≤ ∑ i, rexp (-10 * gap) * rexp (-10 * (ep * tau ↑i)) -/ exact sum_le_sum fun m _ => (FFe _).trans_eq (by rw [← exp_add,← mul_add])
    --> ⊢ ∑ x, (∑ i, l x (u i) ^ 2) * FF (gap - a x) ≤ ∑ k, FF (gap - a k)
    · exact sum_le_sum fun k _ => mul_le_of_le_one_left (FF0 _) (p2 k)
  --> f : Space → ℝ;  hf : TF f
  --> ⊢ ∑ j, e j * ip mB (u j) f ^ 2 ≤ ∫ (x : Space), hd W f x ∂mB + 1e-6 * ∫ (x : Space), f x ^ 2 ∂mB
  have d := hf.d.continuous
  --> d : Continuous f
  have i j : ip mB (u j) f=_ := (ipS o.c d (U j)).e
  --> i : ∀ (j : ↥S), ip mB (u j) f = ∑ i, U j i * ip mB (wb ↑i) f
  simp only [i,Q]
  --> ⊢ ∑ m, ip mB (wb ↑m) f ^ 2 * t m - ∑ k, a k * (l k fun x => ∑ m, ip mB (wb ↑m) f * wb (↑m) x) ^ 2 ≤ …
  set P := fun x => ∑ m : S, ip mB (wb m) f*wb m x with hP
  --> ⊢ ∑ m, ip mB (wb ↑m) f ^ 2 * t m - ∑ k, a k * l k P ^ 2 ≤ …
  have Pc : Continuous P := by rw [hP]; /-> ⊢ Continuous fun x => ∑ m, ip mB (wb ↑m) f * wb (↑m) x -/ fun_prop
  have b := B (fun x => -1*P x+f x) (by fun_prop)
  --> b : ∑ k, (l k fun x => -1 * P x + f x) ^ 2 ≤ ∫ (x : Space), (-1 * P x + f x) ^ 2 ∂mB
  rw [((o.res d).c (h:=fun x => (-1*P x+f x)^2) (fun x => by simp only [P]; ring) rfl).e] at b
  --> b : ∑ k, (l k fun x => -1 * P x + f x) ^ 2 ≤ ∫ (x : Space), f x ^ 2 ∂mB - ∑ i, ip mB (wb ↑i) f ^ 2
  simp only [li _ _ _ _ Pc d] at b
  --> b : ∑ x, (-1 * l x P + l x f) ^ 2 ≤ ∫ (x : Space), f x ^ 2 ∂mB - ∑ i, ip mB (wb ↑i) f ^ 2
  have x : ∑ k, a k*l k f^2≤∑ k, (a k*l k P^2+0.000001*l k f^2+10^12*(-1*l k P+l k f)^2) := sum_le_sum fun k _ => by
    --> k : κ;  x✝ : k ∈ univ
    --> ⊢ a k * l k f ^ 2 ≤ a k * l k P ^ 2 + 1e-6 * l k f ^ 2 + 10 ^ 12 * (-1 * l k P + l k f) ^ 2
    have z := a0 k
    --> z : 0 ≤ a k ∧ a k ≤ 1000
    have : 0≤10^12+a k-10^6*a k^2 := by nlinarith
    linarith [mul_nonneg this (sq_nonneg (l k f-l k P)),sq_nonneg (l k f-10^6*a k*(l k f-l k P))]
  simp only [sum_add_distrib,← mul_sum] at x
  --> x : ∑ k, a k * l k f ^ 2 ≤ ∑ x, a x * l x P ^ 2 + 1e-6 * ∑ i, l i f ^ 2 + 10 ^ 12 * ∑ i, (-1 * l i P + l i f) ^ 2
  have y := sum_le_hasSum S (fun m n => mul_nonneg (sq_nonneg (ip mB (wb m) f)) (sub_nonneg.2 (big m n))) ((((wbK hf).mul_left ep).sub ((wbP f d).mul_left (10^12))).congr_fun fun m => by ring)
  --> y : ∑ i ∈ S, ip mB (wb i) f ^ 2 * (ep * tau i - 10 ^ 12) ≤ ep * ∫ (x : Space), gs f x ∂mB - 10 ^ 12 * ∫ (x : Space), f x ^ 2 ∂mB
  have z : ∑ m∈S, ip mB (wb m) f^2*(ep*tau m-10^12)=∑ m : S, ip mB (wb m) f^2*t m-(gap+10^12)*∑ m : S, ip mB (wb m) f^2 := by
    rw [← sum_coe_sort S,mul_sum,← sum_sub_distrib]; sc m; simp only [t]; /-> m : ↥S;  x✝ : m ∈ univ  ⊢ ip mB (wb ↑m) f ^ 2 * (ep * tau ↑m - 10 ^ 12) = ip mB (wb ↑m) f ^ 2 * (gap + ep * tau ↑m) - (gap + 10 ^ 12) * ip mB (wb ↑m) f ^ 2 -/ ring
  linarith [h f hf,B f d,mul_le_mul_of_nonneg_left (o.bes d) g0.le]
abbrev mN : Measure Cf := .pi fun _ => mB
lemma mNe : mN=volume.restrict (Set.univ.pi fun _ => Bx) := (Measure.restrict_pi_pi _ _).symm
lemma stZ {up ψ} (h : (Sy up).IsState ψ) (x : Cf) (n : x∉Set.univ.pi fun _ => Bx) : ψ x=0 := by
  contrapose! n; /-> n : ψ x ≠ 0  ⊢ x ∈ Set.univ.pi fun x => Bx -/ exact fun i _ => regB (h.2.2.1.2 x n i)
lemma stI {up ψ} (h : (Sy up).IsState ψ) (f : Cf → ℝ) : ∫ x, ψ x*f x ∂mN=∫ x, ψ x*f x := by
  rw [mNe,setIntegral_eq_integral_of_forall_compl_eq_zero fun x n => by rw [stZ h x n,zero_mul]]
lemma stN {up ψ} (h : (Sy up).IsState ψ) : HI mN (fun x => ψ x^2) 1 := .ne (by simpa only [sq,stI h] using h.2.2.2) one_ne_zero
lemma slT {up ψ} (h : (Sy up).IsState ψ) (i : Fin 41) (y) : TF (fun t => ψ (ins i t y)) ∧ ∀ t v, fderiv ℝ (fun t => ψ (ins i t y)) t v=fderiv ℝ ψ (ins i t y) (Pi.single i v) := by
  have d : ContDiff ℝ (⊤:ℕ∞) fun t => ψ (ins i t y) := h.1.comp (contDiff_pi.2 (by rw [Fin.forall_iff_succAbove i]; simp only [ins,Fin.insertNth_apply_same,Fin.insertNth_apply_succAbove]; /-> ⊢ (ContDiff ℝ ↑⊤ fun x => x) ∧ ∀ (i : Fin 40), ContDiff ℝ ↑⊤ fun x => y i -/ exact ⟨contDiff_id,fun _ => contDiff_const⟩))
  refine ⟨⟨d,fun t n => stZ h _ fun q => n (by simpa [ins] using q i trivial)⟩,fun t v => (lineD d t v).unique ?_⟩
  --> t v : Space
  --> ⊢ HasDerivAt (fun t_1 => ψ (ins i (t + t_1 • v) y)) ((fderiv ℝ ψ (ins i t y)) (Pi.single i v)) 0
  have e (r : ℝ) : ins i (t+r•v) y=ins i t y+r•(Pi.single i v : Cf) := by rw [funext_iff,Fin.forall_iff_succAbove i]; /-> ⊢ ins i (t + r • v) y i = (ins i t y + r • Pi.single i v) i ∧ ∀ (i_1 : Fin 40), ins i (t + r • v) y (i.succAbove i_1) = (ins i t y + r • Pi.single i v) (i.succAbove i_1) -/ simp [ins]
  simp only [e]; /-> ⊢ HasDerivAt (fun t_1 => ψ (ins i t y + t_1 • Pi.single i v)) ((fderiv ℝ ψ (ins i t y)) (Pi.single i v)) 0 -/ exact lineD h.1 _ _
lemma spanB {ι} [Fintype ι] [DecidableEq ι] {n} {u : ι → Space → ℝ} (o : ON mB u) (T : Finset (Fin n → Z3)) (h : ∀ (J : T) i, ∃ c : ι → ℝ, ∀ x, wb (J.1 i) x=∑ j, c j*u j x) {f} (d : Continuous f) :
    ∑ J∈T, ip (.pi fun _ => mB) (ten (fun _ => wb) J) f^2≤∑ J, ip (.pi fun _ => mB) (ten (fun _ => u) J) f^2 := by
  choose c h using h
  --> c : ↥T → Fin n → ι → ℝ;  h : ∀ (J : ↥T) (i : Fin n) (x : Space), wb (↑J i) x = ∑ j, c J i j * u j x
  have O := ON.pi fun _ : Fin n => o
  --> O : ON (Measure.pi fun x => mB) (ten fun x => u)
  have W := ON.pi fun _ : Fin n => wbO
  --> W : ON (Measure.pi fun x => mB) (ten fun x => wb)
  have V : ON (.pi fun _ => mB) fun J : T => ten (fun _ => wb) J.1 := ⟨fun _ => W.c _,fun i j => by simpa only [Subtype.ext_iff] using W.o i j⟩
  --> V : ON (Measure.pi fun x => mB) fun J => ten (fun x => wb) ↑J
  let a (J : T) := ip (.pi fun _ => mB) (ten (fun _ => wb) J.1) f
  obtain ⟨b,e⟩ : ∃ b : (Fin n → ι) → ℝ, ∀ x, ∑ J, a J*ten (fun _ => wb) J.1 x=∑ K, b K*ten (fun _ => u) K x := ⟨fun K => ∑ J, a J*∏ i, c J i (K i),fun x => by
    --> x : Fin n → Space
    --> ⊢ ∑ J, a J * ten (fun x => wb) (↑J) x = ∑ K, (fun K => ∑ J, a J * ∏ i, c J i (K i)) K * ten (fun x => u) K x
    simp only [ten,h,Fintype.prod_sum,prod_mul_distrib,sum_mul,mul_sum,mul_assoc]; /-> ⊢ ∑ x_1, ∑ i, a x_1 * ((∏ x, c x_1 x (i x)) * ∏ x_2, u (i x_2) (x x_2)) = ∑ x_1, ∑ x_2, a x_2 * ((∏ i, c x_2 i (x_1 i)) * ∏ x_3, u (x_1 x_3) (x x_3)) -/ exact sum_comm⟩
  --> b : (Fin n → ι) → ℝ
  --> e : ∀ (x : Fin n → Space), ∑ J, a J * ten (fun x => wb) (↑J) x = ∑ K, b K * ten (fun x => u) K x
  have p := (V.dot a a).e; have q := (ipS (μ:=.pi fun _ => mB) V.c d a).e
  --> p : (∫ (x : Fin n → Space), (∑ i, a i * ten (fun x => wb) (↑i) x) * ∑ i, a i * ten (fun x => wb) (↑i) x ∂Measure.pi fun x => mB) = ∑ i, a i * a i
  --> q : (∫ (x : Fin n → Space), (∑ i, a i * ten (fun x => wb) (↑i) x) * f x ∂Measure.pi fun x => mB) = ∑ i, a i * ip (Measure.pi fun x => mB) (ten (fun x => wb) ↑i) f
  simp only [e] at p q; rw [(O.dot b b).e] at p; rw [(ipS O.c d b).e] at q
  --> p : ∑ i, b i * b i = ∑ i, a i * a i
  --> q : ∑ i, b i * ip (Measure.pi fun x => mB) (ten (fun x => u) i) f = …
  have r := sum_le_sum (s:=univ) fun K _ => two_mul_le_add_sq (b K) (ip (.pi fun _ => mB) (ten (fun _ => u) K) f)
  --> r : ∑ i, 2 * b i * ip (Measure.pi fun x => mB) (ten (fun x => u) i) f ≤ ∑ i, (b i ^ 2 + ip (Measure.pi fun x => mB) (ten (fun x => u) i) f ^ 2)
  rw [← sum_coe_sort T]; simp only [sum_add_distrib,mul_assoc,← mul_sum,sq,a] at p q r ⊢; linarith
lemma manyB {W} (wc : Continuous W) (gd : ∀ᶠ S in Filter.atTop, Good W S) (C : ℝ) (pot : ∀ᵐ x : Cf, C+∑ i, (W (x i)-att (x i))≤coulomb nuclei x+nuclearRepulsion nuclei)
    {up n} (ψ : Fin n → Cf → ℝ) (st : ∀ a, (Sy up).IsState (ψ a)) (ort : ∀ a b, a≠b → ∫ x, ψ a x*ψ b x=0) : ∑ a, exp (-(Sy up).energy (ψ a)/0.1)≤43/42*exp (-10*C)*exp BB^2 := by
  have d a := (st a).1.continuous
  --> d : ∀ (a : Fin n), Continuous (ψ a)
  let E a := (Sy up).energy (ψ a)-C
  have ev a : ∀ᶠ T : Finset (Fin 41 → Z3) in Filter.atTop, |1+10*(E a+41000)| *(1-∑ J∈T, ip mN (ten (fun _ => wb) J) (ψ a)^2)<0.01 := by
    have := cpPi (fun _ => wbO) (fun _ => wbP) _ (d a); rw [(stN (st a)).e] at this
    --> this : HasSum (fun i => ip (Measure.pi fun x => mB) (ten (fun x => wb) i) (ψ a) ^ 2) 1
    exact ((Filter.Tendsto.const_sub 1 this).const_mul _).eventually (gt_mem_nhds (by norm_num))
  --> ev : ∀ (a : Fin n), ∀ᶠ (T : Finset (Fin 41 → Z3)) in Filter.atTop, |1 + 10 * (E a + 41000)| * (1 - ∑ J ∈ T, ip mN (ten (fun x => wb) J) (ψ a) ^ 2) < 1e-2
  obtain ⟨T,hT⟩ := (Filter.eventually_all.2 ev).exists
  --> T : Finset (Fin 41 → Z3)
  --> hT : ∀ (i : Fin n), |1 + 10 * (E i + 41000)| * (1 - ∑ J ∈ T, ip mN (ten (fun x => wb) J) (ψ i) ^ 2) < 1e-2
  obtain ⟨S,⟨u,e,o,sp,e0,eB,h⟩,hS⟩ := (gd.and (Filter.eventually_ge_atTop (T.biUnion fun J => univ.image J))).exists
  --> S : Finset Z3;  hS : (T.biUnion fun J => image J univ) ⊆ S;  u : ↥S → Space → ℝ;  e : ↥S → ℝ
  --> o : ON mB u;  sp : ∀ (m : ↥S), ∃ c, ∀ (x : Space), wb (↑m) x = ∑ j, c j * u j x
  --> e0 : ∀ (j : ↥S), 0 ≤ e j + 1000;  eB : ∑ j, FF (e j) ≤ BB
  --> h : ∀ (f : Space → ℝ), TF f → ∑ j, e j * ip mB (u j) f ^ 2 ≤ ∫ (x : Space), hd W f x ∂mB + 1e-6 * ∫ (x : Space), f x ^ 2 ∂mB
  have O : ON mN ψ := ⟨d,fun a b => ⟨(cI mN _ ((d a).mul (d b))).i,by
    --> a b : Fin n  ⊢ ∫ (x : Cf), ψ a x * ψ b x ∂mN = if a = b then 1 else 0
    split_ifs with q
    --> q : a = b  ⊢ ∫ (x : Cf), ψ a x * ψ b x ∂mN = 1
    · simpa only [q,sq] using (stN (st b)).e
    --> q : ¬a = b  ⊢ ∫ (x : Cf), ψ a x * ψ b x ∂mN = 0
    · rw [stI (st a),ort a b q]⟩⟩
  have F := fermi o O (fun a => (st a).2.2.1.1) (fun j => exp (-10*e j)) fun _ => (exp_pos _).le
  --> F : ∑ a, ∑ J, (∏ i, rexp (-10 * e (J i))) * ip (Measure.pi fun x => mB) (ten (fun x => u) J) (ψ a) ^ 2 ≤ (∏ j, (1 + rexp (-10 * e j))) ^ 2
  have B : ∏ j, (1+exp (-10*e j))≤exp BB := le_trans (by rw [exp_sum]; exact (prod_congr rfl fun j _ => exp_log (by positivity)).ge) (exp_le_exp.2 eB)
  refine le_trans ?_ (mul_le_mul_of_nonneg_left (F.trans (pow_le_pow_left₀ (by positivity) B 2)) (by positivity))
  --> ⊢ … ≤ 43 / 42 * rexp (-10 * C) * ∑ a, ∑ J, (∏ i, rexp (-10 * e (J i))) * ip (Measure.pi fun x => mB) (ten (fun x => u) J) (ψ a) ^ 2
  rw [mul_sum]; refine sum_le_sum fun a _ => ?_
  --> a : Fin n;  x✝ : a ∈ univ  ⊢ rexp (-(Sy up).energy (ψ a) / 0.1) ≤ 43 / 42 * rexp (-10 * C) * …
  have N := stN (st a); have da := d a
  --> N : HI mN (fun x => ψ a x ^ 2) 1;  da : Continuous (ψ a)
  have p0 := spanB o T (fun J i => sp ⟨J.1 i,hS (mem_biUnion.2 ⟨J,J.2,mem_image_of_mem _ (mem_univ _)⟩)⟩) da
  --> p0 : ∑ J ∈ T, ip (Measure.pi fun x => mB) (ten (fun x => wb) J) (ψ a) ^ 2 ≤ ∑ J, ip (Measure.pi fun x => mB) (ten (fun x => u) J) (ψ a) ^ 2
  have p1 := ((ON.pi fun _ => o).bes da).trans_eq N.e
  --> p1 : ∑ i, ip (Measure.pi fun x => mB) (ten (fun x => u) i) (ψ a) ^ 2 ≤ 1
  have CI := coulI da (st a).2.1
  --> CI : Integrable (fun x => coulomb nuclei x * ψ a x ^ 2) volume ∧ ∀ (i : Fin 41), Integrable (fun x => att (x i) * ψ a x ^ 2) volume
  let Q i (x : Cf) := 1/2*(∑ k, fderiv ℝ (ψ a) x (Pi.single i (ee k))^2)+W (x i)*ψ a x^2-att (x i)*ψ a x^2
  have qi i : Integrable (Q i) mN := Integrable.sub (cI mN _ (by have := dCont (st a).1; fun_prop)).i (by rw [mNe]; /-> i : Fin 41  ⊢ Integrable (fun x => att (x i) * ψ a x ^ 2) (volume.restrict (Set.univ.pi fun x => Bx)) -/ exact (CI.2 i).restrict)
  have oc i := occ o da _ e0 i ((hI (qi i)).add (N.mul 1000.000001)) fun y => by
    --> i : Fin (40 + 1);  y : Fin 40 → Space
    --> ⊢ ∑ j, (e j + 1000) * (ip mB (u j) fun t => ψ a (ins i t y)) ^ 2 ≤ ∫ (t : Space), Q i (ins i t y) + 1000.000001 * ψ a (ins i t y) ^ 2 ∂mB
    obtain ⟨t,D⟩ := slT (st a) i y
    --> t : TF fun t => ψ a (ins i t y)
    --> D : ∀ (t v : Space), (fderiv ℝ (fun t => ψ a (ins i t y)) t) v = (fderiv ℝ (ψ a) (ins i t y)) (Pi.single i v)
    have q t : Q i (ins i t y)=hd W (fun t => ψ a (ins i t y)) t := by simp only [hd,gs,D,Q]; /-> ⊢ 1 / 2 * ∑ k, (fderiv ℝ (ψ a) (ins i t y)) (Pi.single i (ee k)) ^ 2 + W (ins i t y i) * ψ a (ins i t y) ^ 2 - att (ins i t y i) * ψ a (ins i t y) ^ 2 = 1 / 2 * ∑ x, (fderiv ℝ (ψ a) (ins i t y)) (Pi.single i (ee x)) ^ 2 + W t * ψ a (ins i t y) ^ 2 - att t * ψ a (ins i t y) ^ 2 -/ simp only [ins,Fin.insertNth_apply_same]
    simp only [q]; rw [((hI (hdI wc t)).add ((cI mB fun t => ψ a (ins i t y)^2).mul _)).e]
    --> ⊢ … ≤ ∫ (x : Space), hd W (fun t => ψ a (ins i t y)) x ∂mB + 1000.000001 * ∫ (x : Space), ψ a (ins i x y) ^ 2 ∂mB
    simp only [add_mul,sum_add_distrib,← mul_sum]; /-> ⊢ ∑ x, e x * (ip mB (u x) fun t => ψ a (ins i t y)) ^ 2 + 1000 * ∑ i_1, (ip mB (u i_1) fun t => ψ a (ins i t y)) ^ 2 ≤ … -/ linarith [h _ t,o.bes t.d.continuous]
  --> oc : ∀ (i : Fin (40 + 1)), ∑ J, (e (J i) + 1000) * ip (Measure.pi fun x => mB) (ten (fun x => u) J) (ψ a) ^ 2 ≤ ∫ (x : Cf), Q i x ∂mN + 1000.000001 * 1
  have en : (∑ i, ∫ x, Q i x ∂mN)+C*1≤(Sy up).energy (ψ a) := by
    have x := (HI.sum fun i => hI (qi i)).add (N.mul C)
    --> x : HI mN (fun x => ∑ i, Q i x + C * ψ a x ^ 2) (∑ i, ∫ (x : Cf), Q i x ∂mN + C * 1)
    generalize (∑ i, ∫ x, Q i x ∂mN)=v at x
    --> v : ℝ;  x : HI mN (fun x => ∑ i, Q i x + C * ψ a x ^ 2) (v + C * 1)
    --> ⊢ v + C * 1 ≤ (Sy up).energy (ψ a)
    rw [mNe] at x
    --> x : HI (volume.restrict (Set.univ.pi fun x => Bx)) (fun x => ∑ i, Q i x + C * ψ a x ^ 2) (v + C * 1)
    refine (x.ind (.univ_pi fun _ => Bxc.measurableSet)).ale (h:=fun x => kinetic (fun _ => 1) (ψ a) x+(coulomb nuclei x+nuclearRepulsion nuclei)*ψ a x^2) (hI ((kinI (st a).1 (st a).2.1).add (by simp only [add_mul]; exact CI.1.add ((sqI da (st a).2.1).const_mul _)))) (pot.mono fun x p => ?_)
    --> x : Cf;  p : C + ∑ i, (W (x i) - att (x i)) ≤ coulomb nuclei x + nuclearRepulsion nuclei
    --> ⊢ (Set.univ.pi fun x => Bx).indicator (fun x => ∑ i, Q i x + C * ψ a x ^ 2) x ≤ kinetic (fun x => 1) (ψ a) x + (coulomb nuclei x + nuclearRepulsion nuclei) * ψ a x ^ 2
    by_cases m : x∈Set.univ.pi fun _ => Bx
    --> m : x ∈ Set.univ.pi fun x => Bx
    · rw [Set.indicator_of_mem m]; simp only [Q,kinetic,sum_sub_distrib,sum_add_distrib,← sum_mul,← mul_sum,← sum_div,ee] at p ⊢; /-> p : C + (∑ x_1, W (x x_1) - ∑ x_1, att (x x_1)) ≤ coulomb nuclei x + nuclearRepulsion nuclei  ⊢ 1 / 2 * ∑ i, ∑ x_1, (fderiv ℝ (ψ a) x) (Pi.single i (EuclideanSpace.single x_1 1)) ^ 2 + (∑ i, W (x i)) * ψ a x ^ 2 - (∑ i, att (x i)) * ψ a x ^ 2 + C * ψ a x ^ 2 ≤ (∑ i, ∑ i_1, (fderiv ℝ (ψ a) x) (Pi.single i (EuclideanSpace.single i_1 1)) ^ 2) / (2 * 1) + … -/ linear_combination ψ a x^2*p
    --> m : x ∉ Set.univ.pi fun x => Bx
    · rw [Set.indicator_of_notMem m]; simp only [stZ (st a) x m,kinetic,zero_pow two_ne_zero,mul_zero]; /-> ⊢ 0 ≤ ∑ x_1, ∑ x_2, (fderiv ℝ (ψ a) x) (Pi.single x_1 (EuclideanSpace.single x_2 1)) ^ 2 / (2 * 1) + 0 -/ positivity
  have oc2 (i : Fin 41) : ∑ J : Fin 41 → S, (e (J i)+1000)*ip mN (ten (fun _ => u) J) (ψ a)^2≤(∫ x, Q i x ∂mN)+1000.000001*1 := oc i
  --> oc2 : ∀ (i : Fin 41), ∑ J, (e (J i) + 1000) * ip mN (ten (fun x => u) J) (ψ a) ^ 2 ≤ ∫ (x : Cf), Q i x ∂mN + 1000.000001 * 1
  have oc := sum_le_sum (s:=univ) fun i _ => oc2 i
  --> oc : ∑ i, ∑ J, (e (J i) + 1000) * ip mN (ten (fun x => u) J) (ψ a) ^ 2 ≤ ∑ i, (∫ (x : Cf), Q i x ∂mN + 1000.000001 * 1)
  rw [sum_comm] at oc; simp only [← sum_mul,sum_add_distrib,sum_const,card_univ,Fintype.card_fin,nsmul_eq_mul,Nat.cast_ofNat] at oc
  --> oc : ∑ x, (∑ x_1, e (x x_1) + 41 * 1000) * ip mN (ten (fun x => u) x) (ψ a) ^ 2 ≤ ∑ x, ∫ (x_1 : Cf), Q x x_1 ∂mN + 41 * 1000.000001 * 1
  have j (J : Fin 41 → S) (c : ℝ) : (1+10*(E a+41000))*c^2-10*((∑ i, e (J i)+41*1000)*c^2)≤exp (10*E a)*((∏ i, exp (-10*e (J i)))*c^2) := by
    rw [← exp_sum,← mul_sum,← mul_assoc (exp _),← exp_add]; /-> ⊢ … ≤ rexp (10 * E a + -10 * ∑ i, e (J i)) * c ^ 2 -/ linear_combination c^2*add_one_le_exp (10*E a+ -10*∑ i, e (J i))
  have j := sum_le_sum (s:=univ) fun J _ => j J (ip mN (ten (fun _ => u) J) (ψ a))
  --> j : ∑ i, ((1 + 10 * (E a + 41000)) * ip mN (ten (fun x => u) i) (ψ a) ^ 2 - 10 * ((∑ i_1, e (i i_1) + 41 * 1000) * ip mN (ten (fun x => u) i) (ψ a) ^ 2)) ≤ ∑ i, rexp (10 * E a) * ((∏ i_1, rexp (-10 * e (i i_1))) * ip mN (ten (fun x => u) i) (ψ a) ^ 2)
  simp only [sum_sub_distrib,← mul_sum] at j
  --> j : (1 + 10 * (E a + 41000)) * ∑ i, … - 10 * ∑ i, (∑ i_1, e (i i_1) + 41 * 1000) * … ≤ rexp (10 * E a) * ∑ i, (∏ i_1, rexp (-10 * e (i i_1))) * …
  have t := hT a
  --> t : |1 + 10 * (E a + 41000)| * (1 - ∑ J ∈ T, ip mN (ten (fun x => wb) J) (ψ a) ^ 2) < 1e-2
  simp only [mN] at j t oc en
  --> j : (1 + 10 * (E a + 41000)) * ∑ x, ip (Measure.pi fun x => mB) (ten (fun x => u) x) (ψ a) ^ 2 - 10 * ∑ x, (∑ i, e (x i) + 41 * 1000) * ip (Measure.pi fun x => mB) (ten (fun x => u) x) (ψ a) ^ 2 ≤ rexp (10 * E a) * ∑ x, (∏ i, rexp (-10 * e (x i))) * ip (Measure.pi fun x => mB) (ten (fun x => u) x) (ψ a) ^ 2
  --> t : |1 + 10 * (E a + 41000)| * (1 - ∑ x ∈ T, ip (Measure.pi fun x => mB) (ten (fun x => wb) x) (ψ a) ^ 2) < 1e-2
  --> oc : ∑ x, (∑ x_1, e (x x_1) + 41 * 1000) * ip (Measure.pi fun x => mB) (ten (fun x => u) x) (ψ a) ^ 2 ≤ (∑ x, ∫ (x_1 : Cf), Q x x_1 ∂Measure.pi fun x => mB) + 41 * 1000.000001 * 1
  --> en : (∑ x, ∫ (x_1 : Cf), Q x x_1 ∂Measure.pi fun x => mB) + C * 1 ≤ (Sy up).energy (ψ a)
  generalize ∑ J : Fin 41 → S, ip (.pi fun _ => mB) (ten (fun _ => u) J) (ψ a)^2=p at p0 p1 j
  --> p : ℝ;  p0 : ∑ J ∈ T, ip (Measure.pi fun x => mB) (ten (fun x => wb) J) (ψ a) ^ 2 ≤ p;  p1 : p ≤ 1
  --> j : (1 + 10 * (E a + 41000)) * p - … ≤ …
  generalize ∑ J : Fin 41 → S, (∏ i, exp (-10*e (J i)))*ip (.pi fun _ => mB) (ten (fun _ => u) J) (ψ a)^2=Z at j
  --> Z : ℝ;  j : … ≤ rexp (10 * E a) * Z
  --> ⊢ rexp (-(Sy up).energy (ψ a) / 0.1) ≤ 43 / 42 * rexp (-10 * C) * Z
  have Ea : E a=(Sy up).energy (ψ a)-C := rfl
  have z : 42/43≤exp (10*E a)*Z := by
    exact finAr j t (oc.trans_eq (by congr 1; norm_num)) en Ea p0 p1
  rw [show -10*C= -(Sy up).energy (ψ a)/0.1+10*E a by rw [Ea]; ring,exp_add]
  --> ⊢ rexp (-(Sy up).energy (ψ a) / 0.1) ≤ 43 / 42 * (rexp (-(Sy up).energy (ψ a) / 0.1) * rexp (10 * E a)) * Z
  nlinarith only [z,exp_pos (-(Sy up).energy (ψ a)/0.1)]

end PartN
section PartS
abbrev S2 := Metric.sphere (0:Space) 1
def mS : Measure S2 := (volume : Measure Space).toSphere
instance cmS : CM mS where
  measure_univ_lt_top := by unfold mS; /-> ⊢ volume.toSphere Set.univ < ⊤ -/ exact measure_lt_top _ _
  k := ⟨_,isCompact_univ,Measure.restrict_univ⟩
lemma dInt {F D : ℝ → S2 → ℝ} (c : Continuous fun p : ℝ × S2 => F p.1 p.2) (d : Continuous fun p : ℝ × S2 => D p.1 p.2) (h : ∀ t w, HasDerivAt (F · w) (D t w) t) (t) : HasDerivAt (fun t => ∫ w, F t w ∂mS) (∫ w, D t w ∂mS) t := …  -- left out, as it's proved elsewhere
open Pointwise in
lemma rotI (R : Space ≃ₗᵢ[ℝ] Space) {f : Space → ℝ} (c : Continuous f) : ∫ w, f (R w) ∂mS=∫ w, f w ∂mS := …  -- left out, as it's proved elsewhere
abbrev Sm (f : Space → ℝ) := ContDiff ℝ (⊤:ℕ∞) f
def rv (k : Fin 3) (x : Space) : Space := x k•ee (k+1)-x (k+1)•ee k
def Lk (k : Fin 3) (f : Space → ℝ) (x : Space) := fderiv ℝ f x (rv k x)
lemma LkS {f} (d : Sm f) (k) : Sm (Lk k f) := (d.fderiv_right (by simp)).clm_apply (by unfold rv; fun_prop)
def SI (f : Space → ℝ) := ∫ w, f w ∂mS
lemma sI {f} (d : Sm f) : HI mS (fun w => f w) (SI f) := cI _ _ (d.continuous.comp continuous_subtype_val)
lemma Lk0 {f} (d : Sm f) (k) : SI (Lk k f)=0 := by
  let R (t : ℝ) (x : Space) := x+sin t•rv k x+(1-cos t)•rv k (rv k x)
  have c := d.continuous; have c' := dCont d
  --> c : Continuous f;  c' : Continuous fun x => fderiv ℝ f x
  have e t : ∫ w, f (R t w) ∂mS=SI f := by
    let L : Space →ₗᵢ[ℝ] Space := ⟨⟨⟨R t,fun x y => by simp only [R,rv,PiLp.add_apply,PiLp.sub_apply,PiLp.smul_apply,smul_eq_mul]; module⟩,fun a x => by simp only [R,rv,PiLp.sub_apply,PiLp.smul_apply,smul_eq_mul,RingHom.id_apply]; module⟩,fun x => by
      --> x : Space  ⊢ ‖{ toFun := R t, map_add' := ⋯, map_smul' := ⋯ } x‖ = ‖x‖
      rw [← sq_eq_sq₀ (norm_nonneg _) (norm_nonneg _),nsq,nsq]
      --> ⊢ ∑ k_1, ({ toFun := R t, map_add' := ⋯, map_smul' := ⋯ } x).ofLp k_1 ^ 2 = ∑ k, x.ofLp k ^ 2
      fin_cases k <;> simp [R,rv,Fin.sum_univ_three] <;> ring_nf <;> rw [sin_sq] <;> ring⟩
    exact rotI (L.toLinearIsometryEquiv rfl) c
  have := dInt (F:=fun t w => f (R t w)) (D:=fun t w => fderiv ℝ f (R t w) (cos t•rv k w+(- -sin t)•rv k (rv k w))) (by simp only [R,rv]; fun_prop) (by simp only [R,rv]; fun_prop) (fun t w =>
    (d.differentiable (by simp) _).hasFDerivAt.comp_hasDerivAt t ((((hasDerivAt_sin t).smul_const _).const_add _).fun_add (((hasDerivAt_cos t).const_sub 1).smul_const _))) 0
  --> this : HasDerivAt (fun t => ∫ (w : ↑S2), f (R t ↑w) ∂mS) (∫ (w : ↑S2), (fderiv ℝ f (R 0 ↑w)) (cos 0 • rv k ↑w + - -sin 0 • rv k (rv k ↑w)) ∂mS) 0
  simp only [e] at this
  --> this : HasDerivAt (fun t => SI f) … 0
  simpa [R,SI,Lk] using this.unique (hasDerivAt_const _ _)
lemma LkP {f h} (d : Sm f) (e : Sm h) (k) : SI (fun x => Lk k f x*h x)= -SI (fun x => f x*Lk k h x) := by
  rw [eq_neg_iff_add_eq_zero,← Lk0 (d.mul e) k]
  --> ⊢ ((SI fun x => Lk k f x * h x) + SI fun x => f x * Lk k h x) = SI (Lk k fun x => f x * h x)
  refine (((sI ((LkS d k).mul e)).add (sI (d.mul (LkS e k)))).c (fun w => ?_) rfl).e.symm
  --> w : ↑S2  ⊢ Lk k f ↑w * h ↑w + f ↑w * Lk k h ↑w = Lk k (fun x => f x * h x) ↑w
  simpa [Lk] using ((lineD d w.1 (rv k w)).mul (lineD e w.1 (rv k w))).unique (lineD (d.mul e) _ _)
def SF : Submodule ℝ (Space → ℝ) where
  carrier := {f | Sm f}
  zero_mem' := show Sm (fun _ : Space => 0) from contDiff_const
  add_mem' := fun {f g} (a : Sm f) (b : Sm g) => show Sm (f+g) from ContDiff.add a b
  smul_mem' := fun c f (h : Sm f) => show Sm (c•f) from ContDiff.const_smul c h
lemma sf (f : SF) : Sm f.1 := f.2
def LM (k : Fin 3) : SF →ₗ[ℝ] SF where
  toFun f := ⟨Lk k f.1,LkS f.2 k⟩
  map_add' f h := by ext x; /-> x : Space  ⊢ ↑⟨Lk k ↑(f + h), ⋯⟩ x = ↑(⟨Lk k ↑f, ⋯⟩ + ⟨Lk k ↑h, ⋯⟩) x -/ simp [Lk,fderiv_add ((sf f).differentiable (by simp) x) ((sf h).differentiable (by simp) x)]
  map_smul' c f := by ext x; /-> x : Space  ⊢ ↑⟨Lk k ↑(c • f), ⋯⟩ x = ↑((RingHom.id ℝ) c • ⟨Lk k ↑f, ⋯⟩) x -/ simp [Lk,fderiv_const_smul ((sf f).differentiable (by simp) x)]
def toC : SF →ₗ[ℝ] C(S2,ℝ) := ⟨⟨fun f => ⟨fun w => f.1 w,(sf f).continuous.comp continuous_subtype_val⟩,fun _ _ => rfl⟩,fun _ _ => rfl⟩
def toH : SF →ₗ[ℝ] Lp ℝ 2 mS := (ContinuousMap.toLp 2 mS ℝ).toLinearMap.comp toC
def IB : SF →ₗ[ℝ] SF →ₗ[ℝ] ℝ := (innerₗ _).compl₁₂ toH toH
lemma IBe (f h : SF) : IB f h=SI fun x => f.1 x*h.1 x := (ContinuousMap.inner_toLp mS (toC f) (toC h)).trans (by simp [SI,toC,mul_comm])
lemma IBi (f h : SF) : HI mS (fun w => f.1 w*h.1 w) (IB f h) := IBe f h ▸ sI ((sf f).mul (sf h))
lemma IBs (f h) : IB f h=IB h f := by simp only [IBe,mul_comm]
lemma IB0 (f) : 0≤IB f f := (IBi f f).pos fun _ => mul_self_nonneg _
def La : SF →ₗ[ℝ] SF := (-1:ℝ)•∑ k, (LM k).comp (LM k)
lemma LaI (f h) : IB (La f) h=∑ k, IB (LM k f) (LM k h) := by
  have e k f : IB (LM k f) h= -IB f (LM k h) := by rw [IBe,IBe]; /-> ⊢ (SI fun x => ↑((LM k) f) x * ↑h x) = -SI fun x => ↑f x * ↑((LM k) h) x -/ exact LkP f.2 h.2 k
  simp only [La,LinearMap.smul_apply,LinearMap.sum_apply,map_smul,map_sum,LinearMap.comp_apply,e]; /-> ⊢ -1 • ∑ x, -(IB ((LM x) f)) ((LM x) h) = ∑ k, (IB ((LM k) f)) ((LM k) h) -/ simp
lemma Las (f h) : IB (La f) h=IB (La h) f := by rw [LaI,LaI]; sc k; /-> k : Fin 3;  x✝ : k ∈ univ  ⊢ (IB ((LM k) f)) ((LM k) h) = (IB ((LM k) h)) ((LM k) f) -/ exact IBs _ _
def mo (a b c : ℕ) : SF := ⟨fun x => x 0^a*x 1^b*x 2^c,by change ContDiff ℝ (⊤:ℕ∞) _; /-> ⊢ ContDiff ℝ ↑⊤ fun x => x.ofLp 0 ^ a * x.ofLp 1 ^ b * x.ofLp 2 ^ c -/ fun_prop⟩
lemma moD (a b c) (x v : Space) : fderiv ℝ (mo a b c).1 x v=a*v 0*(mo (a-1) b c).1 x+b*v 1*(mo a (b-1) c).1 x+c*v 2*(mo a b (c-1)).1 x := by
  have p k n := (((hasDerivAt_id' (0:ℝ)).mul_const (v k)).const_add (x k)).fun_pow n
  --> p : ∀ (k : Fin 3) (n : ℕ), HasDerivAt (fun i => (x.ofLp k + i * v.ofLp k) ^ n) (↑n * (x.ofLp k + 0 * v.ofLp k) ^ (n - 1) * (1 * v.ofLp k)) 0
  rw [(lineD (sf (mo a b c)) x v).unique (((p 0 a).fun_mul (p 1 b)).fun_mul (p 2 c))]; simp [mo]; /-> ⊢ (↑a * x.ofLp 0 ^ (a - 1) * v.ofLp 0 * x.ofLp 1 ^ b + x.ofLp 0 ^ a * (↑b * x.ofLp 1 ^ (b - 1) * v.ofLp 1)) * x.ofLp 2 ^ c + x.ofLp 0 ^ a * x.ofLp 1 ^ b * (↑c * x.ofLp 2 ^ (c - 1) * v.ofLp 2) = ↑a * v.ofLp 0 * (x.ofLp 0 ^ (a - 1) * x.ofLp 1 ^ b * x.ofLp 2 ^ c) + ↑b * v.ofLp 1 * (x.ofLp 0 ^ a * x.ofLp 1 ^ (b - 1) * x.ofLp 2 ^ c) + ↑c * v.ofLp 2 * (x.ofLp 0 ^ a * x.ofLp 1 ^ b * x.ofLp 2 ^ (c - 1)) -/ ring
lemma moL (a b c) : LM 0 (mo a b c)=(b:ℝ)•mo (a+1) (b-1) c-(a:ℝ)•mo (a-1) (b+1) c ∧ LM 1 (mo a b c)=(c:ℝ)•mo a (b+1) (c-1)-(b:ℝ)•mo a (b-1) (c+1) ∧ LM 2 (mo a b c)=(a:ℝ)•mo (a-1) b (c+1)-(c:ℝ)•mo (a+1) b (c-1) := by
  refine ⟨?_,?_,?_⟩ <;> ext x <;> refine (moD a b c x _).trans ?_ <;> simp [rv,mo] <;> ring
def ev (n : ℕ) : ℝ := n*(n+1)
lemma moE (a b c f) : IB (La (mo a b c)) f=ev (a+b+c)*IB (mo a b c) f-(a*(a-1)*IB (mo (a-2) b c) f+b*(b-1)*IB (mo a (b-2) c) f+c*(c-1)*IB (mo a b (c-2)) f) := by
  rw [← (IBi (La _) f).e]
  --> ⊢ ∫ (x : ↑S2), ↑(La (mo a b c)) ↑x * ↑f ↑x ∂mS = …
  refine ((((IBi _ f).mul _).sub ((((IBi _ f).mul _).add ((IBi _ f).mul _)).add ((IBi _ f).mul _))).c (fun w => ?_) rfl).e
  --> w : ↑S2
  --> ⊢ ev (a + b + c) * (↑(mo a b c) ↑w * ↑f ↑w) - (↑a * (↑a - 1) * (↑(mo (a - 2) b c) ↑w * ↑f ↑w) + ↑b * (↑b - 1) * (↑(mo a (b - 2) c) ↑w * ↑f ↑w) + ↑c * (↑c - 1) * (↑(mo a b (c - 2)) ↑w * ↑f ↑w)) = ↑(La (mo a b c)) ↑w * ↑f ↑w
  have n := nsq w.1; rw [norm_eq_of_mem_sphere,Fin.sum_univ_three] at n
  --> n : 1 ^ 2 = (↑w).ofLp 0 ^ 2 + (↑w).ofLp 1 ^ 2 + (↑w).ofLp 2 ^ 2
  simp only [La,LinearMap.smul_apply,Fin.sum_univ_three,LinearMap.add_apply,LinearMap.comp_apply,moL,map_sub,map_smul]
  linear_combination (norm:=skip) -(a*(a-1)*(mo (a-2) b c).1 w+b*(b-1)*(mo a (b-2) c).1 w+c*(c-1)*(mo a b (c-2)).1 w)*f.1 w*n
  simp only [Submodule.coe_add,Submodule.coe_sub,Submodule.coe_smul,Pi.add_apply,Pi.sub_apply,Pi.smul_apply,smul_eq_mul,mo,ev]
  rcases a with _|_|a <;> rcases b with _|_|b <;> rcases c with _|_|c <;> simp only [Nat.add_sub_cancel,show ∀ n, n+1+1-2=n from fun _ => rfl] <;> push_cast <;> ring
lemma moDense (f : SF) : toC f∈closure (toC '' (Submodule.span ℝ {p | ∃ a b c, p=mo a b c})) := by
  let X (k : Fin 3) : C(S2,ℝ) := ⟨fun w => w.1 k,by fun_prop⟩
  refine closure_mono (s:=(Algebra.adjoin ℝ (Set.range X) : Set C(S2,ℝ))) ?_ (ContinuousMap.continuousMap_mem_subalgebra_closure_of_separatesPoints _ (fun x y h => ?_) _)
  --> ⊢ ↑(Algebra.adjoin ℝ (Set.range X)) ⊆ ⇑toC '' ↑(Submodule.span ℝ {p | ∃ a b c, p = mo a b c})
  · change (Algebra.adjoin ℝ (Set.range X)).toSubmodule≤Submodule.map toC _
    --> ⊢ Subalgebra.toSubmodule (Algebra.adjoin ℝ (Set.range X)) ≤ Submodule.map toC …
    rw [Algebra.adjoin_eq_span,Submodule.span_le]; intro p h
    --> p : C(↑S2, ℝ);  h : p ∈ ↑(Submonoid.closure (Set.range X))
    --> ⊢ p ∈ ↑(Submodule.map toC (Submodule.span ℝ {p | ∃ a b c, p = mo a b c}))
    obtain ⟨a,rfl⟩ := Submonoid.mem_closure_range_iff_of_fintype.1 h
    --> a : Fin 3 → ℕ;  h : ∏ i, X i ^ a i ∈ ↑(Submonoid.closure (Set.range X))
    --> ⊢ ∏ i, X i ^ a i ∈ ↑(Submodule.map toC (Submodule.span ℝ {p | ∃ a b c, p = mo a b c}))
    exact ⟨mo (a 0) (a 1) (a 2),Submodule.subset_span ⟨_,_,_,rfl⟩,by rw [Fin.prod_univ_three]; /-> ⊢ toC (mo (a 0) (a 1) (a 2)) = X 0 ^ a 0 * X 1 ^ a 1 * X 2 ^ a 2 -/ rfl⟩
  --> x y : ↑S2;  h : x ≠ y  ⊢ ∃ f ∈ (fun f => ⇑f) '' ↑(Algebra.adjoin ℝ (Set.range X)), f x ≠ f y
  · obtain ⟨k,n⟩ : ∃ k, x.1 k≠y.1 k := by contrapose! h; ext k; /-> h : ∀ (k : Fin 3), (↑x).ofLp k = (↑y).ofLp k;  k : Fin 3  ⊢ (↑x).ofLp k = (↑y).ofLp k -/ exact h k
    exact ⟨_,⟨X k,Algebra.subset_adjoin ⟨k,rfl⟩,rfl⟩,n⟩
def Eg (n : ℕ) : Submodule ℝ SF where
  carrier := {p | ∀ f, IB (La p) f=ev n*IB p f}
  zero_mem' := fun _ => by simp
  add_mem' := fun a b f => by simp [a f,b f,mul_add]
  smul_mem' := fun c _ h f => by simp [h f,mul_left_comm]
lemma evM : StrictMono ev := fun a b h => by unfold ev; gcongr
lemma EgO {n m p q} (a : p∈Eg n) (b : q∈Eg m) (h : n≠m) : IB p q=0 := by
  have := Las p q; rw [a q,b p,IBs q] at this; /-> this : ev n * (IB p) q = ev m * (IB p) q -/ exact (mul_eq_mul_right_iff.1 this).resolve_left (evM.injective.ne h)
lemma sgap (f : SF) (z : ∀ a b c, a+b+c<3 → IB f (mo a b c)=0) : 12*IB f f≤IB (La f) f := by
  let E n : Submodule ℝ SF := Eg n ⊓ ⨅ _ : n<3, LinearMap.ker (IB f)
  have mE n p : p∈E n ↔ p∈Eg n ∧ (n<3 → IB f p=0) := by simp [E]
  let W n := Submodule.span ℝ {p | ∃ k<n, p∈E k}
  have Wm {n m} (h : n≤ m) : W n≤W m := Submodule.span_mono fun p ⟨k,a,b⟩ => ⟨k,by omega,b⟩
  have inv n p (h : p∈W n) : ∃ q∈W n, ∀ h, IB (La q) h=ev n*IB q h+IB p h := by
    induction h using Submodule.span_induction with
    | mem p h =>
      --> h : p ∈ {p | ∃ k < n, p ∈ E k}
      obtain ⟨k,a,b⟩ := h; have := sub_ne_zero.2 (evM a).ne
      --> k : ℕ;  a : k < n;  b : p ∈ E k;  this : ev k - ev n ≠ 0
      exact ⟨(ev k-ev n)⁻¹•p,Submodule.smul_mem _ _ (Submodule.subset_span ⟨k,a,b⟩),fun h => by simp [b.1 h]; field_simp; /-> h : ↥SF  ⊢ ev k * (IB p) h = (IB p) h * (ev n + (ev k - ev n)) -/ ring⟩
    --> ⊢ ∃ q ∈ W n, ∀ (h : ↥SF), (IB (La q)) h = ev n * (IB q) h + (IB 0) h
    | zero => exact ⟨0,zero_mem _,by simp⟩
    --> hx✝ : x✝ ∈ Submodule.span ℝ {p | ∃ k < n, p ∈ E k}
    --> hy✝ : y✝ ∈ Submodule.span ℝ {p | ∃ k < n, p ∈ E k}
    --> a : ∃ q ∈ W n, ∀ (h : ↥SF), (IB (La q)) h = ev n * (IB q) h + (IB x✝) h
    --> b : ∃ q ∈ W n, ∀ (h : ↥SF), (IB (La q)) h = ev n * (IB q) h + (IB y✝) h
    --> ⊢ ∃ q ∈ W n, ∀ (h : ↥SF), (IB (La q)) h = ev n * (IB q) h + (IB (x✝ + y✝)) h
    | add _ _ _ _ a b => obtain ⟨p,a,c⟩ := a; obtain ⟨q,b,d⟩ := b; /-> a : p ∈ W n;  c : ∀ (h : ↥SF), (IB (La p)) h = ev n * (IB p) h + (IB x✝) h;  q : ↥SF;  b : q ∈ W n;  d : ∀ (h : ↥SF), (IB (La q)) h = ev n * (IB q) h + (IB y✝) h -/ exact ⟨p+q,add_mem a b,fun h => by simp [c,d]; /-> h : ↥SF  ⊢ ev n * (IB p) h + (IB x✝) h + (ev n * (IB q) h + (IB y✝) h) = ev n * ((IB p) h + (IB q) h) + ((IB x✝) h + (IB y✝) h) -/ ring⟩
    --> r : ℝ;  hx✝ : x✝ ∈ Submodule.span ℝ {p | ∃ k < n, p ∈ E k}
    --> a : ∃ q ∈ W n, ∀ (h : ↥SF), (IB (La q)) h = ev n * (IB q) h + (IB x✝) h
    --> ⊢ ∃ q ∈ W n, ∀ (h : ↥SF), (IB (La q)) h = ev n * (IB q) h + (IB (r • x✝)) h
    | smul r _ _ a => obtain ⟨p,a,c⟩ := a; /-> a : p ∈ W n;  c : ∀ (h : ↥SF), (IB (La p)) h = ev n * (IB p) h + (IB x✝) h -/ exact ⟨r•p,Submodule.smul_mem _ _ a,fun h => by simp [c]; /-> h : ↥SF  ⊢ r * (ev n * (IB p) h + (IB x✝) h) = ev n * (r * (IB p) h) + r * (IB x✝) h -/ ring⟩
  have mW n : ∀ a b c, a+b+c<n → mo a b c∈W n := by
    induction n with
    --> ⊢ ∀ (a b c : ℕ), a + b + c < 0 → mo a b c ∈ W 0
    | zero => intros; /-> a✝ : a✝¹ + b✝ + c✝ < 0  ⊢ mo a✝¹ b✝ c✝ ∈ W 0 -/ omega
    | succ n ih =>
      --> ih : ∀ (a b c : ℕ), a + b + c < n → mo a b c ∈ W n
      --> ⊢ ∀ (a b c : ℕ), a + b + c < n + 1 → mo a b c ∈ W (n + 1)
      intro a b c h
      --> a b c : ℕ;  h : a + b + c < n + 1
      rcases Nat.lt_succ_iff_lt_or_eq.1 h with h|h
      --> h : a + b + c < n
      · exact Wm n.le_succ (ih _ _ _ h)
      --> h : a + b + c = n
      have s (a : ℕ) p (h : 2≤a → p∈W n) : (a*(a-1):ℝ)•p∈W n := by
        rcases a with _|_|a
        --> h✝ : a + b + c = n;  h : 2 ≤ 0 → p ∈ W n  ⊢ (↑0 * (↑0 - 1)) • p ∈ W n
        · simp
        --> h✝ : a + b + c = n;  h : 2 ≤ 0 + 1 → p ∈ W n  ⊢ (↑(0 + 1) * (↑(0 + 1) - 1)) • p ∈ W n
        · simp
        --> h : 2 ≤ a + 1 + 1 → p ∈ W n  ⊢ (↑(a + 1 + 1) * (↑(a + 1 + 1) - 1)) • p ∈ W n
        · exact Submodule.smul_mem _ _ (h (by omega))
      obtain ⟨q,m,e⟩ := inv n _ (add_mem (add_mem (s a _ fun _ => ih (a-2) b c (by omega)) (s b _ fun _ => ih a (b-2) c (by omega))) (s c _ fun _ => ih a b (c-2) (by omega)))
      --> q : ↥SF;  m : q ∈ W n
      --> e : ∀ (h : ↥SF), (IB (La q)) h = ev n * (IB q) h + (IB ((↑a * (↑a - 1)) • mo (a - 2) b c + (↑b * (↑b - 1)) • mo a (b - 2) c + (↑c * (↑c - 1)) • mo a b (c - 2))) h
      refine (Submodule.add_mem_iff_left _ (Wm n.le_succ m)).1 (Submodule.subset_span ⟨n,by omega,(mE _ _).2 ⟨fun g => ?_,fun l => ?_⟩⟩)
      --> g : ↥SF  ⊢ (IB (La (mo a b c + q))) g = ev n * (IB (mo a b c + q)) g
      · simp [e,moE,h]; /-> ⊢ ev n * (IB (mo a b c)) g + ev n * (IB q) g = ev n * ((IB (mo a b c)) g + (IB q) g) -/ ring
      --> l : n < 3  ⊢ (IB f) (mo a b c + q) = 0
      · have : W n≤LinearMap.ker (IB f) := Submodule.span_le.2 fun p ⟨k,a,b⟩ => ((mE _ _).1 b).2 (by omega)
        rw [map_add,z a b c (by omega),zero_add]; /-> ⊢ (IB f) q = 0 -/ exact this m
  have sp : Submodule.span ℝ {p | ∃ a b c, p=mo a b c}≤⨆ n, E n := Submodule.span_le.2 (by
    --> ⊢ {p | ∃ a b c, p = mo a b c} ⊆ ↑(⨆ n, E n)
    rintro _ ⟨a,b,c,rfl⟩
    --> a b c : ℕ  ⊢ mo a b c ∈ ↑(⨆ n, E n)
    exact (show W (a+b+c+1)≤⨆ n, E n from Submodule.span_le.2 fun p ⟨k,_,h⟩ => Submodule.mem_iSup_of_mem k h) (mW _ a b c (by omega)))
  have B p (h : p∈⨆ n, E n) : 12*(2*IB f p-IB p p)≤IB (La f) f := by
    obtain ⟨v,m,rfl⟩ := (Submodule.mem_iSup_iff_exists_finsupp _ _).1 h
    --> v : ℕ →₀ ↥SF;  m : ∀ (i : ℕ), v i ∈ E i;  h : (v.sum fun _i xi => xi) ∈ ⨆ n, E n
    --> ⊢ 12 * (2 * (IB f) (v.sum fun _i xi => xi) - (IB (v.sum fun _i xi => xi)) (v.sum fun _i xi => xi)) ≤ (IB (La f)) f
    simp only [mE] at m
    --> m : ∀ (i : ℕ), v i ∈ Eg i ∧ (i < 3 → (IB f) (v i) = 0)
    have o (c : ℕ → ℝ) : IB (∑ i∈v.support, v i) (∑ i∈v.support, c i•v i)=∑ i∈v.support, c i*IB (v i) (v i) := by
      rw [map_sum (IB _)]; refine sum_congr rfl fun i h => ?_
      --> i : ℕ;  h : i ∈ v.support  ⊢ (IB (∑ i ∈ v.support, v i)) (c i • v i) = c i * (IB (v i)) (v i)
      rw [map_smul,map_sum,LinearMap.sum_apply,sum_eq_single_of_mem i h fun j _ n => EgO (m j).1 (m i).1 n]; /-> ⊢ c i • (IB (v i)) (v i) = c i * (IB (v i)) (v i) -/ rfl
    let c i := if i<3 then 0 else 12/ev i
    let t := ∑ i∈v.support, c i•v i
    have a g : IB (La t) g=∑ i∈v.support, c i*(ev i*IB (v i) g) := by simp [t,fun i => (m i).1 g]
    have b i (h : i∈v.support) : IB (v i) t=c i*IB (v i) (v i) := by
      rw [map_sum,sum_eq_single_of_mem i h fun j _ n => by simp [EgO (m i).1 (m j).1 n.symm]]; /-> ⊢ (IB (v i)) (c i • v i) = c i * (IB (v i)) (v i) -/ simp
    have P : 0≤IB (La (f-t)) (f-t) := by rw [LaI]; /-> ⊢ 0 ≤ ∑ k, (IB ((LM k) (f - t))) ((LM k) (f - t)) -/ exact sum_nonneg fun _ _ => IB0 _
    simp only [map_sub,LinearMap.sub_apply,Las f t] at P
    --> P : 0 ≤ (IB (La f)) f - (IB (La t)) f - ((IB (La t)) f - (IB (La t)) t)
    refine le_trans (b:=2*IB (La t) f-IB (La t) t) ?_ (by linarith)
    --> ⊢ … ≤ 2 * (IB (La t)) f - (IB (La t)) t
    have o := o fun _ => 1; simp only [one_smul,one_mul] at o
    --> o : (IB (∑ i ∈ v.support, v i)) (∑ i ∈ v.support, v i) = ∑ x ∈ v.support, (IB (v x)) (v x)
    rw [Finsupp.sum,o,map_sum,a,a]; simp only [mul_sum,← sum_sub_distrib]; refine sum_le_sum fun i h => ?_
    --> i : ℕ;  h : i ∈ v.support
    --> ⊢ 12 * (2 * (IB f) (v i) - (IB (v i)) (v i)) ≤ 2 * (c i * (ev i * (IB (v i)) f)) - c i * (ev i * (IB (v i)) t)
    rw [b i h,IBs _ f]; have p := IB0 (v i)
    --> p : 0 ≤ (IB (v i)) (v i)
    --> ⊢ … ≤ 2 * (c i * (ev i * (IB f) (v i))) - c i * (ev i * (c i * (IB (v i)) (v i)))
    by_cases l : i<3
    --> l : i < 3
    · simp only [c,if_pos l,(m i).2 l]; /-> ⊢ 12 * (2 * 0 - (IB (v i)) (v i)) ≤ 2 * (0 * (ev i * 0)) - 0 * (ev i * (0 * (IB (v i)) (v i))) -/ linarith
    --> l : ¬i < 3
    have g : 12≤ev i := le_trans (by norm_num [ev]) (evM.monotone (not_lt.1 l))
    have e : c i*ev i=12 := by simp only [c,if_neg l]; /-> ⊢ 12 / ev i * ev i = 12 -/ field_simp
    have : c i≤1 := by nlinarith only [e,g]
    simp only [← mul_assoc (c i),e]; /-> ⊢ 12 * (2 * (IB f) (v i) - (IB (v i)) (v i)) ≤ 2 * (12 * (IB f) (v i)) - 12 * (c i * (IB (v i)) (v i)) -/ nlinarith only [this,p]
  let T := ContinuousMap.toLp (E:=ℝ) 2 mS ℝ
  have : 12*(2*IB f f-IB f f)≤IB (La f) f := closure_minimal (t:={p | 12*(2*inner ℝ (toH f) (T p)-inner ℝ (T p) (T p))≤IB (La f) f}) (by rintro _ ⟨p,h,rfl⟩; exact B p (sp h)) (isClosed_le (by fun_prop) continuous_const) (moDense f)
  linarith
def mm (a b c : ℕ) := IB (mo a b c) (mo 0 0 0)
lemma mmI (a b c d e f) : IB (mo a b c) (mo d e f)=mm (a+d) (b+e) (c+f) := by simp only [mm,IBe,mo]; congr 1; ext x; /-> x : Space  ⊢ x.ofLp 0 ^ a * x.ofLp 1 ^ b * x.ofLp 2 ^ c * (x.ofLp 0 ^ d * x.ofLp 1 ^ e * x.ofLp 2 ^ f) = x.ofLp 0 ^ (a + d) * x.ofLp 1 ^ (b + e) * x.ofLp 2 ^ (c + f) * (x.ofLp 0 ^ 0 * x.ofLp 1 ^ 0 * x.ofLp 2 ^ 0) -/ ring
lemma mm0 : 0< mm 0 0 0 := by
  have : NeZero mS := ⟨Measure.toSphere_ne_zero _⟩
  simp [mm,IBe,SI,mo]
lemma mmR (a b c) (h : 0<a+b+c) : mm a b c=((if 2≤a then a*(a-1)*mm (a-2) b c else 0)+(if 2≤b then b*(b-1)*mm a (b-2) c else 0)+(if 2≤c then c*(c-1)*mm a b (c-2) else 0))/ev (a+b+c) := by
  have e (a : ℕ) (x : ℝ) : (if 2≤a then a*(a-1)*x else 0)=a*(a-1)*x := by rcases a with _|_|a <;> simp
  have z : ev 0=0 := by simp [ev]
  have := moE a b c (mo 0 0 0); rw [Las,moE] at this
  --> this : ev (0 + 0 + 0) * (IB (mo 0 0 0)) (mo a b c) - (↑0 * (↑0 - 1) * (IB (mo (0 - 2) 0 0)) (mo a b c) + ↑0 * (↑0 - 1) * (IB (mo 0 (0 - 2) 0)) (mo a b c) + ↑0 * (↑0 - 1) * (IB (mo 0 0 (0 - 2))) (mo a b c)) = ev (a + b + c) * (IB (mo a b c)) (mo 0 0 0) - (↑a * (↑a - 1) * (IB (mo (a - 2) b c)) (mo 0 0 0) + ↑b * (↑b - 1) * (IB (mo a (b - 2) c)) (mo 0 0 0) + ↑c * (↑c - 1) * (IB (mo a b (c - 2))) (mo 0 0 0))
  simp only [e]; rw [eq_div_iff (z ▸ evM h).ne']; simp [z] at this; unfold mm; /-> this : 0 = ev (a + b + c) * (IB (mo a b c)) (mo 0 0 0) - (↑a * (↑a - 1) * (IB (mo (a - 2) b c)) (mo 0 0 0) + ↑b * (↑b - 1) * (IB (mo a (b - 2) c)) (mo 0 0 0) + ↑c * (↑c - 1) * (IB (mo a b (c - 2))) (mo 0 0 0))  ⊢ (IB (mo a b c)) (mo 0 0 0) * ev (a + b + c) = ↑a * (↑a - 1) * (IB (mo (a - 2) b c)) (mo 0 0 0) + ↑b * (↑b - 1) * (IB (mo a (b - 2) c)) (mo 0 0 0) + ↑c * (↑c - 1) * (IB (mo a b (c - 2))) (mo 0 0 0) -/ linarith
lemma mq001 : mm 0 0 1=0*mm 0 0 0 := by rw [mmR 0 0 1 (by norm_num)]; /-> ⊢ (((if 2 ≤ 0 then ↑0 * (↑0 - 1) * mm (0 - 2) 0 1 else 0) + if 2 ≤ 0 then ↑0 * (↑0 - 1) * mm 0 (0 - 2) 1 else 0) + if 2 ≤ 1 then ↑1 * (↑1 - 1) * mm 0 0 (1 - 2) else 0) / ev (0 + 0 + 1) = 0 * mm 0 0 0 -/ norm_num [ev] <;> ring
lemma mq010 : mm 0 1 0=0*mm 0 0 0 := by rw [mmR 0 1 0 (by norm_num)]; /-> ⊢ (((if 2 ≤ 0 then ↑0 * (↑0 - 1) * mm (0 - 2) 1 0 else 0) + if 2 ≤ 1 then ↑1 * (↑1 - 1) * mm 0 (1 - 2) 0 else 0) + if 2 ≤ 0 then ↑0 * (↑0 - 1) * mm 0 1 (0 - 2) else 0) / ev (0 + 1 + 0) = 0 * mm 0 0 0 -/ norm_num [ev,mq001] <;> ring
lemma mq100 : mm 1 0 0=0*mm 0 0 0 := by rw [mmR 1 0 0 (by norm_num)]; /-> ⊢ (((if 2 ≤ 1 then ↑1 * (↑1 - 1) * mm (1 - 2) 0 0 else 0) + if 2 ≤ 0 then ↑0 * (↑0 - 1) * mm 1 (0 - 2) 0 else 0) + if 2 ≤ 0 then ↑0 * (↑0 - 1) * mm 1 0 (0 - 2) else 0) / ev (1 + 0 + 0) = 0 * mm 0 0 0 -/ norm_num [ev,mq001,mq010] <;> ring
lemma mq002 : mm 0 0 2=1/3*mm 0 0 0 := by rw [mmR 0 0 2 (by norm_num)]; /-> ⊢ (((if 2 ≤ 0 then ↑0 * (↑0 - 1) * mm (0 - 2) 0 2 else 0) + if 2 ≤ 0 then ↑0 * (↑0 - 1) * mm 0 (0 - 2) 2 else 0) + if 2 ≤ 2 then ↑2 * (↑2 - 1) * mm 0 0 (2 - 2) else 0) / ev (0 + 0 + 2) = 1 / 3 * mm 0 0 0 -/ norm_num [ev,mq001,mq010,mq100] <;> ring
lemma mq011 : mm 0 1 1=0*mm 0 0 0 := by rw [mmR 0 1 1 (by norm_num)]; /-> ⊢ (((if 2 ≤ 0 then ↑0 * (↑0 - 1) * mm (0 - 2) 1 1 else 0) + if 2 ≤ 1 then ↑1 * (↑1 - 1) * mm 0 (1 - 2) 1 else 0) + if 2 ≤ 1 then ↑1 * (↑1 - 1) * mm 0 1 (1 - 2) else 0) / ev (0 + 1 + 1) = 0 * mm 0 0 0 -/ norm_num [ev,mq001,mq010,mq100,mq002] <;> ring
lemma mq020 : mm 0 2 0=1/3*mm 0 0 0 := by rw [mmR 0 2 0 (by norm_num)]; /-> ⊢ (((if 2 ≤ 0 then ↑0 * (↑0 - 1) * mm (0 - 2) 2 0 else 0) + if 2 ≤ 2 then ↑2 * (↑2 - 1) * mm 0 (2 - 2) 0 else 0) + if 2 ≤ 0 then ↑0 * (↑0 - 1) * mm 0 2 (0 - 2) else 0) / ev (0 + 2 + 0) = 1 / 3 * mm 0 0 0 -/ norm_num [ev,mq001,mq010,mq100,mq002,mq011] <;> ring
lemma mq101 : mm 1 0 1=0*mm 0 0 0 := by rw [mmR 1 0 1 (by norm_num)]; /-> ⊢ (((if 2 ≤ 1 then ↑1 * (↑1 - 1) * mm (1 - 2) 0 1 else 0) + if 2 ≤ 0 then ↑0 * (↑0 - 1) * mm 1 (0 - 2) 1 else 0) + if 2 ≤ 1 then ↑1 * (↑1 - 1) * mm 1 0 (1 - 2) else 0) / ev (1 + 0 + 1) = 0 * mm 0 0 0 -/ norm_num [ev,mq001,mq010,mq100,mq002,mq011,mq020] <;> ring
lemma mq110 : mm 1 1 0=0*mm 0 0 0 := by rw [mmR 1 1 0 (by norm_num)]; /-> ⊢ (((if 2 ≤ 1 then ↑1 * (↑1 - 1) * mm (1 - 2) 1 0 else 0) + if 2 ≤ 1 then ↑1 * (↑1 - 1) * mm 1 (1 - 2) 0 else 0) + if 2 ≤ 0 then ↑0 * (↑0 - 1) * mm 1 1 (0 - 2) else 0) / ev (1 + 1 + 0) = 0 * mm 0 0 0 -/ norm_num [ev,mq001,mq010,mq100,mq002,mq011,mq020,mq101] <;> ring
lemma mq200 : mm 2 0 0=1/3*mm 0 0 0 := by rw [mmR 2 0 0 (by norm_num)]; /-> ⊢ (((if 2 ≤ 2 then ↑2 * (↑2 - 1) * mm (2 - 2) 0 0 else 0) + if 2 ≤ 0 then ↑0 * (↑0 - 1) * mm 2 (0 - 2) 0 else 0) + if 2 ≤ 0 then ↑0 * (↑0 - 1) * mm 2 0 (0 - 2) else 0) / ev (2 + 0 + 0) = 1 / 3 * mm 0 0 0 -/ norm_num [ev,mq001,mq010,mq100,mq002,mq011,mq020,mq101,mq110] <;> ring
lemma mq003 : mm 0 0 3=0*mm 0 0 0 := by rw [mmR 0 0 3 (by norm_num)]; /-> ⊢ (((if 2 ≤ 0 then ↑0 * (↑0 - 1) * mm (0 - 2) 0 3 else 0) + if 2 ≤ 0 then ↑0 * (↑0 - 1) * mm 0 (0 - 2) 3 else 0) + if 2 ≤ 3 then ↑3 * (↑3 - 1) * mm 0 0 (3 - 2) else 0) / ev (0 + 0 + 3) = 0 * mm 0 0 0 -/ norm_num [ev,mq001,mq010,mq100,mq002,mq011,mq020,mq101,mq110,mq200] <;> ring
lemma mq012 : mm 0 1 2=0*mm 0 0 0 := by rw [mmR 0 1 2 (by norm_num)]; /-> ⊢ (((if 2 ≤ 0 then ↑0 * (↑0 - 1) * mm (0 - 2) 1 2 else 0) + if 2 ≤ 1 then ↑1 * (↑1 - 1) * mm 0 (1 - 2) 2 else 0) + if 2 ≤ 2 then ↑2 * (↑2 - 1) * mm 0 1 (2 - 2) else 0) / ev (0 + 1 + 2) = 0 * mm 0 0 0 -/ norm_num [ev,mq001,mq010,mq100,mq002,mq011,mq020,mq101,mq110,mq200,mq003] <;> ring
lemma mq021 : mm 0 2 1=0*mm 0 0 0 := by rw [mmR 0 2 1 (by norm_num)]; /-> ⊢ (((if 2 ≤ 0 then ↑0 * (↑0 - 1) * mm (0 - 2) 2 1 else 0) + if 2 ≤ 2 then ↑2 * (↑2 - 1) * mm 0 (2 - 2) 1 else 0) + if 2 ≤ 1 then ↑1 * (↑1 - 1) * mm 0 2 (1 - 2) else 0) / ev (0 + 2 + 1) = 0 * mm 0 0 0 -/ norm_num [ev,mq001,mq010,mq100,mq002,mq011,mq020,mq101,mq110,mq200,mq003,mq012] <;> ring
lemma mq030 : mm 0 3 0=0*mm 0 0 0 := by rw [mmR 0 3 0 (by norm_num)]; /-> ⊢ (((if 2 ≤ 0 then ↑0 * (↑0 - 1) * mm (0 - 2) 3 0 else 0) + if 2 ≤ 3 then ↑3 * (↑3 - 1) * mm 0 (3 - 2) 0 else 0) + if 2 ≤ 0 then ↑0 * (↑0 - 1) * mm 0 3 (0 - 2) else 0) / ev (0 + 3 + 0) = 0 * mm 0 0 0 -/ norm_num [ev,mq001,mq010,mq100,mq002,mq011,mq020,mq101,mq110,mq200,mq003,mq012,mq021] <;> ring
lemma mq102 : mm 1 0 2=0*mm 0 0 0 := by rw [mmR 1 0 2 (by norm_num)]; /-> ⊢ (((if 2 ≤ 1 then ↑1 * (↑1 - 1) * mm (1 - 2) 0 2 else 0) + if 2 ≤ 0 then ↑0 * (↑0 - 1) * mm 1 (0 - 2) 2 else 0) + if 2 ≤ 2 then ↑2 * (↑2 - 1) * mm 1 0 (2 - 2) else 0) / ev (1 + 0 + 2) = 0 * mm 0 0 0 -/ norm_num [ev,mq001,mq010,mq100,mq002,mq011,mq020,mq101,mq110,mq200,mq003,mq012,mq021,mq030] <;> ring
lemma mq111 : mm 1 1 1=0*mm 0 0 0 := by rw [mmR 1 1 1 (by norm_num)]; /-> ⊢ (((if 2 ≤ 1 then ↑1 * (↑1 - 1) * mm (1 - 2) 1 1 else 0) + if 2 ≤ 1 then ↑1 * (↑1 - 1) * mm 1 (1 - 2) 1 else 0) + if 2 ≤ 1 then ↑1 * (↑1 - 1) * mm 1 1 (1 - 2) else 0) / ev (1 + 1 + 1) = 0 * mm 0 0 0 -/ norm_num [ev,mq001,mq010,mq100,mq002,mq011,mq020,mq101,mq110,mq200,mq003,mq012,mq021,mq030,mq102] <;> ring
lemma mq120 : mm 1 2 0=0*mm 0 0 0 := by rw [mmR 1 2 0 (by norm_num)]; /-> ⊢ (((if 2 ≤ 1 then ↑1 * (↑1 - 1) * mm (1 - 2) 2 0 else 0) + if 2 ≤ 2 then ↑2 * (↑2 - 1) * mm 1 (2 - 2) 0 else 0) + if 2 ≤ 0 then ↑0 * (↑0 - 1) * mm 1 2 (0 - 2) else 0) / ev (1 + 2 + 0) = 0 * mm 0 0 0 -/ norm_num [ev,mq001,mq010,mq100,mq002,mq011,mq020,mq101,mq110,mq200,mq003,mq012,mq021,mq030,mq102,mq111] <;> ring
lemma mq201 : mm 2 0 1=0*mm 0 0 0 := by rw [mmR 2 0 1 (by norm_num)]; /-> ⊢ (((if 2 ≤ 2 then ↑2 * (↑2 - 1) * mm (2 - 2) 0 1 else 0) + if 2 ≤ 0 then ↑0 * (↑0 - 1) * mm 2 (0 - 2) 1 else 0) + if 2 ≤ 1 then ↑1 * (↑1 - 1) * mm 2 0 (1 - 2) else 0) / ev (2 + 0 + 1) = 0 * mm 0 0 0 -/ norm_num [ev,mq001,mq010,mq100,mq002,mq011,mq020,mq101,mq110,mq200,mq003,mq012,mq021,mq030,mq102,mq111,mq120] <;> ring
lemma mq210 : mm 2 1 0=0*mm 0 0 0 := by rw [mmR 2 1 0 (by norm_num)]; /-> ⊢ (((if 2 ≤ 2 then ↑2 * (↑2 - 1) * mm (2 - 2) 1 0 else 0) + if 2 ≤ 1 then ↑1 * (↑1 - 1) * mm 2 (1 - 2) 0 else 0) + if 2 ≤ 0 then ↑0 * (↑0 - 1) * mm 2 1 (0 - 2) else 0) / ev (2 + 1 + 0) = 0 * mm 0 0 0 -/ norm_num [ev,mq001,mq010,mq100,mq002,mq011,mq020,mq101,mq110,mq200,mq003,mq012,mq021,mq030,mq102,mq111,mq120,mq201] <;> ring
lemma mq300 : mm 3 0 0=0*mm 0 0 0 := by rw [mmR 3 0 0 (by norm_num)]; /-> ⊢ (((if 2 ≤ 3 then ↑3 * (↑3 - 1) * mm (3 - 2) 0 0 else 0) + if 2 ≤ 0 then ↑0 * (↑0 - 1) * mm 3 (0 - 2) 0 else 0) + if 2 ≤ 0 then ↑0 * (↑0 - 1) * mm 3 0 (0 - 2) else 0) / ev (3 + 0 + 0) = 0 * mm 0 0 0 -/ norm_num [ev,mq001,mq010,mq100,mq002,mq011,mq020,mq101,mq110,mq200,mq003,mq012,mq021,mq030,mq102,mq111,mq120,mq201,mq210] <;> ring
lemma mq004 : mm 0 0 4=1/5*mm 0 0 0 := by rw [mmR 0 0 4 (by norm_num)]; /-> ⊢ (((if 2 ≤ 0 then ↑0 * (↑0 - 1) * mm (0 - 2) 0 4 else 0) + if 2 ≤ 0 then ↑0 * (↑0 - 1) * mm 0 (0 - 2) 4 else 0) + if 2 ≤ 4 then ↑4 * (↑4 - 1) * mm 0 0 (4 - 2) else 0) / ev (0 + 0 + 4) = 1 / 5 * mm 0 0 0 -/ norm_num [ev,mq001,mq010,mq100,mq002,mq011,mq020,mq101,mq110,mq200,mq003,mq012,mq021,mq030,mq102,mq111,mq120,mq201,mq210,mq300] <;> ring
lemma mq013 : mm 0 1 3=0*mm 0 0 0 := by rw [mmR 0 1 3 (by norm_num)]; /-> ⊢ (((if 2 ≤ 0 then ↑0 * (↑0 - 1) * mm (0 - 2) 1 3 else 0) + if 2 ≤ 1 then ↑1 * (↑1 - 1) * mm 0 (1 - 2) 3 else 0) + if 2 ≤ 3 then ↑3 * (↑3 - 1) * mm 0 1 (3 - 2) else 0) / ev (0 + 1 + 3) = 0 * mm 0 0 0 -/ norm_num [ev,mq001,mq010,mq100,mq002,mq011,mq020,mq101,mq110,mq200,mq003,mq012,mq021,mq030,mq102,mq111,mq120,mq201,mq210,mq300,mq004] <;> ring
lemma mq022 : mm 0 2 2=1/15*mm 0 0 0 := by rw [mmR 0 2 2 (by norm_num)]; /-> ⊢ (((if 2 ≤ 0 then ↑0 * (↑0 - 1) * mm (0 - 2) 2 2 else 0) + if 2 ≤ 2 then ↑2 * (↑2 - 1) * mm 0 (2 - 2) 2 else 0) + if 2 ≤ 2 then ↑2 * (↑2 - 1) * mm 0 2 (2 - 2) else 0) / ev (0 + 2 + 2) = 1 / 15 * mm 0 0 0 -/ norm_num [ev,mq001,mq010,mq100,mq002,mq011,mq020,mq101,mq110,mq200,mq003,mq012,mq021,mq030,mq102,mq111,mq120,mq201,mq210,mq300,mq004,mq013] <;> ring
lemma mq031 : mm 0 3 1=0*mm 0 0 0 := by rw [mmR 0 3 1 (by norm_num)]; /-> ⊢ (((if 2 ≤ 0 then ↑0 * (↑0 - 1) * mm (0 - 2) 3 1 else 0) + if 2 ≤ 3 then ↑3 * (↑3 - 1) * mm 0 (3 - 2) 1 else 0) + if 2 ≤ 1 then ↑1 * (↑1 - 1) * mm 0 3 (1 - 2) else 0) / ev (0 + 3 + 1) = 0 * mm 0 0 0 -/ norm_num [ev,mq001,mq010,mq100,mq002,mq011,mq020,mq101,mq110,mq200,mq003,mq012,mq021,mq030,mq102,mq111,mq120,mq201,mq210,mq300,mq004,mq013,mq022] <;> ring
lemma mq040 : mm 0 4 0=1/5*mm 0 0 0 := by rw [mmR 0 4 0 (by norm_num)]; /-> ⊢ (((if 2 ≤ 0 then ↑0 * (↑0 - 1) * mm (0 - 2) 4 0 else 0) + if 2 ≤ 4 then ↑4 * (↑4 - 1) * mm 0 (4 - 2) 0 else 0) + if 2 ≤ 0 then ↑0 * (↑0 - 1) * mm 0 4 (0 - 2) else 0) / ev (0 + 4 + 0) = 1 / 5 * mm 0 0 0 -/ norm_num [ev,mq001,mq010,mq100,mq002,mq011,mq020,mq101,mq110,mq200,mq003,mq012,mq021,mq030,mq102,mq111,mq120,mq201,mq210,mq300,mq004,mq013,mq022,mq031] <;> ring
lemma mq103 : mm 1 0 3=0*mm 0 0 0 := by rw [mmR 1 0 3 (by norm_num)]; /-> ⊢ (((if 2 ≤ 1 then ↑1 * (↑1 - 1) * mm (1 - 2) 0 3 else 0) + if 2 ≤ 0 then ↑0 * (↑0 - 1) * mm 1 (0 - 2) 3 else 0) + if 2 ≤ 3 then ↑3 * (↑3 - 1) * mm 1 0 (3 - 2) else 0) / ev (1 + 0 + 3) = 0 * mm 0 0 0 -/ norm_num [ev,mq001,mq010,mq100,mq002,mq011,mq020,mq101,mq110,mq200,mq003,mq012,mq021,mq030,mq102,mq111,mq120,mq201,mq210,mq300,mq004,mq013,mq022,mq031,mq040] <;> ring
lemma mq112 : mm 1 1 2=0*mm 0 0 0 := by rw [mmR 1 1 2 (by norm_num)]; /-> ⊢ (((if 2 ≤ 1 then ↑1 * (↑1 - 1) * mm (1 - 2) 1 2 else 0) + if 2 ≤ 1 then ↑1 * (↑1 - 1) * mm 1 (1 - 2) 2 else 0) + if 2 ≤ 2 then ↑2 * (↑2 - 1) * mm 1 1 (2 - 2) else 0) / ev (1 + 1 + 2) = 0 * mm 0 0 0 -/ norm_num [ev,mq001,mq010,mq100,mq002,mq011,mq020,mq101,mq110,mq200,mq003,mq012,mq021,mq030,mq102,mq111,mq120,mq201,mq210,mq300,mq004,mq013,mq022,mq031,mq040,mq103] <;> ring
lemma mq121 : mm 1 2 1=0*mm 0 0 0 := by rw [mmR 1 2 1 (by norm_num)]; /-> ⊢ (((if 2 ≤ 1 then ↑1 * (↑1 - 1) * mm (1 - 2) 2 1 else 0) + if 2 ≤ 2 then ↑2 * (↑2 - 1) * mm 1 (2 - 2) 1 else 0) + if 2 ≤ 1 then ↑1 * (↑1 - 1) * mm 1 2 (1 - 2) else 0) / ev (1 + 2 + 1) = 0 * mm 0 0 0 -/ norm_num [ev,mq001,mq010,mq100,mq002,mq011,mq020,mq101,mq110,mq200,mq003,mq012,mq021,mq030,mq102,mq111,mq120,mq201,mq210,mq300,mq004,mq013,mq022,mq031,mq040,mq103,mq112] <;> ring
lemma mq130 : mm 1 3 0=0*mm 0 0 0 := by rw [mmR 1 3 0 (by norm_num)]; /-> ⊢ (((if 2 ≤ 1 then ↑1 * (↑1 - 1) * mm (1 - 2) 3 0 else 0) + if 2 ≤ 3 then ↑3 * (↑3 - 1) * mm 1 (3 - 2) 0 else 0) + if 2 ≤ 0 then ↑0 * (↑0 - 1) * mm 1 3 (0 - 2) else 0) / ev (1 + 3 + 0) = 0 * mm 0 0 0 -/ norm_num [ev,mq001,mq010,mq100,mq002,mq011,mq020,mq101,mq110,mq200,mq003,mq012,mq021,mq030,mq102,mq111,mq120,mq201,mq210,mq300,mq004,mq013,mq022,mq031,mq040,mq103,mq112,mq121] <;> ring
lemma mq202 : mm 2 0 2=1/15*mm 0 0 0 := by rw [mmR 2 0 2 (by norm_num)]; /-> ⊢ (((if 2 ≤ 2 then ↑2 * (↑2 - 1) * mm (2 - 2) 0 2 else 0) + if 2 ≤ 0 then ↑0 * (↑0 - 1) * mm 2 (0 - 2) 2 else 0) + if 2 ≤ 2 then ↑2 * (↑2 - 1) * mm 2 0 (2 - 2) else 0) / ev (2 + 0 + 2) = 1 / 15 * mm 0 0 0 -/ norm_num [ev,mq001,mq010,mq100,mq002,mq011,mq020,mq101,mq110,mq200,mq003,mq012,mq021,mq030,mq102,mq111,mq120,mq201,mq210,mq300,mq004,mq013,mq022,mq031,mq040,mq103,mq112,mq121,mq130] <;> ring
lemma mq211 : mm 2 1 1=0*mm 0 0 0 := by rw [mmR 2 1 1 (by norm_num)]; /-> ⊢ (((if 2 ≤ 2 then ↑2 * (↑2 - 1) * mm (2 - 2) 1 1 else 0) + if 2 ≤ 1 then ↑1 * (↑1 - 1) * mm 2 (1 - 2) 1 else 0) + if 2 ≤ 1 then ↑1 * (↑1 - 1) * mm 2 1 (1 - 2) else 0) / ev (2 + 1 + 1) = 0 * mm 0 0 0 -/ norm_num [ev,mq001,mq010,mq100,mq002,mq011,mq020,mq101,mq110,mq200,mq003,mq012,mq021,mq030,mq102,mq111,mq120,mq201,mq210,mq300,mq004,mq013,mq022,mq031,mq040,mq103,mq112,mq121,mq130,mq202] <;> ring
lemma mq220 : mm 2 2 0=1/15*mm 0 0 0 := by rw [mmR 2 2 0 (by norm_num)]; /-> ⊢ (((if 2 ≤ 2 then ↑2 * (↑2 - 1) * mm (2 - 2) 2 0 else 0) + if 2 ≤ 2 then ↑2 * (↑2 - 1) * mm 2 (2 - 2) 0 else 0) + if 2 ≤ 0 then ↑0 * (↑0 - 1) * mm 2 2 (0 - 2) else 0) / ev (2 + 2 + 0) = 1 / 15 * mm 0 0 0 -/ norm_num [ev,mq001,mq010,mq100,mq002,mq011,mq020,mq101,mq110,mq200,mq003,mq012,mq021,mq030,mq102,mq111,mq120,mq201,mq210,mq300,mq004,mq013,mq022,mq031,mq040,mq103,mq112,mq121,mq130,mq202,mq211] <;> ring
lemma mq301 : mm 3 0 1=0*mm 0 0 0 := by rw [mmR 3 0 1 (by norm_num)]; /-> ⊢ (((if 2 ≤ 3 then ↑3 * (↑3 - 1) * mm (3 - 2) 0 1 else 0) + if 2 ≤ 0 then ↑0 * (↑0 - 1) * mm 3 (0 - 2) 1 else 0) + if 2 ≤ 1 then ↑1 * (↑1 - 1) * mm 3 0 (1 - 2) else 0) / ev (3 + 0 + 1) = 0 * mm 0 0 0 -/ norm_num [ev,mq001,mq010,mq100,mq002,mq011,mq020,mq101,mq110,mq200,mq003,mq012,mq021,mq030,mq102,mq111,mq120,mq201,mq210,mq300,mq004,mq013,mq022,mq031,mq040,mq103,mq112,mq121,mq130,mq202,mq211,mq220] <;> ring
lemma mq310 : mm 3 1 0=0*mm 0 0 0 := by rw [mmR 3 1 0 (by norm_num)]; /-> ⊢ (((if 2 ≤ 3 then ↑3 * (↑3 - 1) * mm (3 - 2) 1 0 else 0) + if 2 ≤ 1 then ↑1 * (↑1 - 1) * mm 3 (1 - 2) 0 else 0) + if 2 ≤ 0 then ↑0 * (↑0 - 1) * mm 3 1 (0 - 2) else 0) / ev (3 + 1 + 0) = 0 * mm 0 0 0 -/ norm_num [ev,mq001,mq010,mq100,mq002,mq011,mq020,mq101,mq110,mq200,mq003,mq012,mq021,mq030,mq102,mq111,mq120,mq201,mq210,mq300,mq004,mq013,mq022,mq031,mq040,mq103,mq112,mq121,mq130,mq202,mq211,mq220,mq301] <;> ring
lemma mq400 : mm 4 0 0=1/5*mm 0 0 0 := by rw [mmR 4 0 0 (by norm_num)]; /-> ⊢ (((if 2 ≤ 4 then ↑4 * (↑4 - 1) * mm (4 - 2) 0 0 else 0) + if 2 ≤ 0 then ↑0 * (↑0 - 1) * mm 4 (0 - 2) 0 else 0) + if 2 ≤ 0 then ↑0 * (↑0 - 1) * mm 4 0 (0 - 2) else 0) / ev (4 + 0 + 0) = 1 / 5 * mm 0 0 0 -/ norm_num [ev,mq001,mq010,mq100,mq002,mq011,mq020,mq101,mq110,mq200,mq003,mq012,mq021,mq030,mq102,mq111,mq120,mq201,mq210,mq300,mq004,mq013,mq022,mq031,mq040,mq103,mq112,mq121,mq130,mq202,mq211,mq220,mq301,mq310] <;> ring
def Y0 : Fin 9 → SF := ![mo 0 0 0,mo 1 0 0,mo 0 1 0,mo 0 0 1,mo 1 1 0,mo 1 0 1,mo 0 1 1,mo 2 0 0-mo 0 2 0,mo 2 0 0+mo 0 2 0-(2:ℝ)•mo 0 0 2]
def dg (j : Fin 9) : ℕ := if j.val=0 then 0 else if j.val<4 then 1 else 2
lemma dg3 (j) : dg j<3 := by unfold dg; /-> ⊢ (if ↑j = 0 then 0 else if ↑j < 4 then 1 else 2) < 3 -/ split_ifs <;> omega
lemma Y0E (j f) : IB (La (Y0 j)) f=ev (dg j)*IB (Y0 j) f := by fin_cases j <;> simp [Y0,dg,moE] <;> ring
lemma Y0O (i j) : if i=j then 0<IB (Y0 i) (Y0 j) else IB (Y0 i) (Y0 j)=0 := by
  have := mm0
  --> this : 0 < mm 0 0 0
  fin_cases i <;> fin_cases j <;> simp [Y0,mmI] <;> (try simp only [mq001,mq010,mq100,mq002,mq011,mq020,mq101,mq110,mq200,mq003,mq012,mq021,mq030,mq102,mq111,mq120,mq201,mq210,mq300,mq004,mq013,mq022,mq031,mq040,mq103,mq112,mq121,mq130,mq202,mq211,mq220,mq301,mq310,mq400]) <;> linarith
def Y1 (j : Fin 9) : SF := (√(IB (Y0 j) (Y0 j)))⁻¹•Y0 j
lemma Y0p (j) : 0<IB (Y0 j) (Y0 j) := by simpa using Y0O j j
lemma Y1O (i j) : IB (Y1 i) (Y1 j)=if i=j then 1 else 0 := by
  have := Y0O i j; simp only [Y1,map_smul,LinearMap.smul_apply,smul_eq_mul]; split_ifs at this ⊢ with h
  --> h : i = j;  this : 0 < (IB (Y0 i)) (Y0 j)
  --> ⊢ (√((IB (Y0 j)) (Y0 j)))⁻¹ * ((√((IB (Y0 i)) (Y0 i)))⁻¹ * (IB (Y0 i)) (Y0 j)) = 1
  · subst h; field_simp; /-> this : 0 < (IB (Y0 i)) (Y0 i)  ⊢ (IB (Y0 i)) (Y0 i) = √((IB (Y0 i)) (Y0 i)) ^ 2 -/ rw [sq_sqrt this.le]
  --> h : ¬i = j;  this : (IB (Y0 i)) (Y0 j) = 0
  --> ⊢ (√((IB (Y0 j)) (Y0 j)))⁻¹ * ((√((IB (Y0 i)) (Y0 i)))⁻¹ * (IB (Y0 i)) (Y0 j)) = 0
  · simp [this]
def YY (j : Fin 9) (w : S2) := (Y1 j).1 w
@[fun_prop] lemma YC (j) : Continuous (YY j) := (toC (Y1 j)).2
lemma YO : ON mS YY := ⟨YC,fun i j => Y1O i j ▸ IBi _ _⟩
lemma ang0 (f : SF) : 12*IB f f≤IB (La f) f+∑ j, (12-ev (dg j))*IB (Y1 j) f^2 := by
  have E j h : IB (La (Y1 j)) h=ev (dg j)*IB (Y1 j) h := by simp [Y1,Y0E,mul_left_comm]
  obtain ⟨p,hp⟩ : ∃ p, p=∑ j, IB (Y1 j) f•Y1 j := ⟨_,rfl⟩
  have a j : IB (Y1 j) p=IB (Y1 j) f := by simp [hp,Y1O]
  have z j : IB (f-p) (Y0 j)=0 := by
    have := a j; simp [Y1,(sqrt_pos.2 (Y0p j)).ne'] at this; /-> this : (IB (Y0 j)) p = (IB (Y0 j)) f -/ rw [IBs,map_sub,this,sub_self]
  have s := sgap (f-p) (by
    --> ⊢ ∀ (a b c : ℕ), a + b + c < 3 → (IB (f - p)) (mo a b c) = 0
    generalize f-p=h at z
    --> h : ↥SF;  z : ∀ (j : Fin 9), (IB h) (Y0 j) = 0
    --> ⊢ ∀ (a b c : ℕ), a + b + c < 3 → (IB h) (mo a b c) = 0
    simp [Fin.forall_fin_succ,Y0] at z
    --> z : (IB h) (mo 0 0 0) = 0 ∧ (IB h) (mo 1 0 0) = 0 ∧ (IB h) (mo 0 1 0) = 0 ∧ (IB h) (mo 0 0 1) = 0 ∧ (IB h) (mo 1 1 0) = 0 ∧ (IB h) (mo 1 0 1) = 0 ∧ (IB h) (mo 0 1 1) = 0 ∧ (IB h) (mo 2 0 0) - (IB h) (mo 0 2 0) = 0 ∧ (IB h) (mo 2 0 0) + (IB h) (mo 0 2 0) - 2 * (IB h) (mo 0 0 2) = 0
    have e : IB h (mo 2 0 0)+IB h (mo 0 2 0)+IB h (mo 0 0 2)=IB h (mo 0 0 0) := by
      rw [← (((IBi _ _).add (IBi _ _)).add (IBi _ _)).e,← (IBi _ _).e]; congr 1; ext w
      --> w : ↑S2
      --> ⊢ ↑h ↑w * ↑(mo 2 0 0) ↑w + ↑h ↑w * ↑(mo 0 2 0) ↑w + ↑h ↑w * ↑(mo 0 0 2) ↑w = ↑h ↑w * ↑(mo 0 0 0) ↑w
      have n := nsq w.1; rw [norm_eq_of_mem_sphere,Fin.sum_univ_three] at n
      --> n : 1 ^ 2 = (↑w).ofLp 0 ^ 2 + (↑w).ofLp 1 ^ 2 + (↑w).ofLp 2 ^ 2
      simp only [mo]; /-> ⊢ ↑h ↑w * ((↑w).ofLp 0 ^ 2 * (↑w).ofLp 1 ^ 0 * (↑w).ofLp 2 ^ 0) + ↑h ↑w * ((↑w).ofLp 0 ^ 0 * (↑w).ofLp 1 ^ 2 * (↑w).ofLp 2 ^ 0) + ↑h ↑w * ((↑w).ofLp 0 ^ 0 * (↑w).ofLp 1 ^ 0 * (↑w).ofLp 2 ^ 2) = ↑h ↑w * ((↑w).ofLp 0 ^ 0 * (↑w).ofLp 1 ^ 0 * (↑w).ofLp 2 ^ 0) -/ linear_combination -h.1 w*n
    obtain ⟨_,_,_,_,_,_,_,_,_⟩ := z
    --> left✝⁷ : (IB h) (mo 0 0 0) = 0;  left✝⁶ : (IB h) (mo 1 0 0) = 0;  left✝⁵ : (IB h) (mo 0 1 0) = 0
    --> left✝⁴ : (IB h) (mo 0 0 1) = 0;  left✝³ : (IB h) (mo 1 1 0) = 0;  left✝² : (IB h) (mo 1 0 1) = 0
    --> left✝¹ : (IB h) (mo 0 1 1) = 0;  left✝ : (IB h) (mo 2 0 0) - (IB h) (mo 0 2 0) = 0
    --> right✝ : (IB h) (mo 2 0 0) + (IB h) (mo 0 2 0) - 2 * (IB h) (mo 0 0 2) = 0
    intro a b c l; have : a<3 := by omega
    --> a b c : ℕ;  l : a + b + c < 3
    have : b<3 := by omega
    have : c<3 := by omega
    interval_cases a <;> interval_cases b <;> interval_cases c <;> first | omega | linarith)
  --> s : 12 * (IB (f - p)) (f - p) ≤ (IB (La (f - p))) (f - p)
  have b h : IB p h=∑ j, IB (Y1 j) f*IB (Y1 j) h := by simp [hp]
  have c h : IB (La p) h=∑ j, ev (dg j)*(IB (Y1 j) f*IB (Y1 j) h) := by simp [hp,E,mul_left_comm]
  simp only [map_sub,LinearMap.sub_apply,Las f p,IBs f p,b,c,a] at s
  --> s : 12 * ((IB f) f - ∑ j, (IB (Y1 j)) f * (IB (Y1 j)) f - (∑ j, (IB (Y1 j)) f * (IB (Y1 j)) f - ∑ j, (IB (Y1 j)) f * (IB (Y1 j)) f)) ≤ (IB (La f)) f - ∑ j, ev (dg j) * ((IB (Y1 j)) f * (IB (Y1 j)) f) - (∑ j, ev (dg j) * ((IB (Y1 j)) f * (IB (Y1 j)) f) - ∑ j, ev (dg j) * ((IB (Y1 j)) f * (IB (Y1 j)) f))
  simp only [sub_mul,sum_sub_distrib,← mul_sum,sq]; /-> ⊢ 12 * (IB f) f ≤ (IB (La f)) f + (12 * ∑ i, (IB (Y1 i)) f * (IB (Y1 i)) f - ∑ x, ev (dg x) * ((IB (Y1 x)) f * (IB (Y1 x)) f)) -/ linarith
lemma ang {f} (d : Sm f) (r : ℝ) : 12*(∫ w, f (r•w.1)^2 ∂mS)≤(∫ w, r^2*(gs f (r•w.1)-fderiv ℝ f (r•w.1) w^2) ∂mS)+∑ j, (12-ev (dg j))*ip mS (YY j) (fun w => f (r•w.1))^2 := by
  let F : SF := ⟨fun x => f (r•x),d.comp (contDiff_const_smul r)⟩
  have D x v : fderiv ℝ F.1 x v=r*fderiv ℝ f (r•x) v := by simp [F,fderiv_comp_smul]
  have := ang0 F
  --> this : 12 * (IB F) F ≤ (IB (La F)) F + ∑ j, (12 - ev (dg j)) * (IB (Y1 j)) F ^ 2
  rw [LaI,← ((HI.sum fun k => IBi (LM k F) (LM k F)).c (h:=fun w : S2 => r^2*(gs f (r•w.1)-fderiv ℝ f (r•w.1) w^2)) (fun w => by
    --> this : 12 * (IB F) F ≤ ∑ k, (IB ((LM k) F)) ((LM k) F) + ∑ j, (12 - ev (dg j)) * (IB (Y1 j)) F ^ 2
    --> w : ↑S2
    --> ⊢ ∑ i, ↑((LM i) F) ↑w * ↑((LM i) F) ↑w = r ^ 2 * (gs f (r • ↑w) - (fderiv ℝ f (r • ↑w)) ↑w ^ 2)
    have n := nsq w.1; rw [norm_eq_of_mem_sphere] at n
    --> n : 1 ^ 2 = ∑ k, (↑w).ofLp k ^ 2
    change ∑ k, fderiv ℝ F.1 w (rv k w)*fderiv ℝ F.1 w (rv k w)=_
    --> ⊢ ∑ k, (fderiv ℝ ↑F ↑w) (rv k ↑w) * (fderiv ℝ ↑F ↑w) (rv k ↑w) = …
    linear_combination (norm:=skip) -r^2*gs f (r•w.1)*n
    --> ⊢ … + -r ^ 2 * gs f (r • ↑w) * ∑ k, (↑w).ofLp k ^ 2 - (… + -r ^ 2 * gs f (r • ↑w) * 1 ^ 2) = 0
    simp only [D,linS _ w.1]; simp [gs,rv,Fin.sum_univ_three]; ring) rfl).e] at this
  --> this : 12 * (IB F) F ≤ ∫ (x : ↑S2), r ^ 2 * (gs f (r • ↑x) - (fderiv ℝ f (r • ↑x)) ↑x ^ 2) ∂mS + …
  simp only [IBe,← sq] at this; /-> this : (12 * SI fun x => ↑F x ^ 2) ≤ … + ∑ x, (12 - ev (dg x)) * (SI fun x_1 => ↑(Y1 x) x_1 * ↑F x_1) ^ 2 -/ exact this

end PartS
section PartR
def Ra (a : ℕ) := rr a nr
abbrev mC (a i : ℕ) := mI (rr a i) (rr a (i+1))
lemma oneI {a b : ℝ} (h : a≤b) (c) : HI (mI a b) (fun _ => c) ((b-a)*c) := ⟨integrable_const _,by simp [h]⟩
lemma ftc {a b : ℝ} (h : a≤b) {v d : ℝ → ℝ} (D : ∀ r, HasDerivAt v (d r) r) (c : Continuous d) : HI (mI a b) d (v b-v a) :=
  ⟨(cI _ d).i,by rw [Ici' h]; /-> ⊢ ∫ (x : ℝ) in a..b, d x = v b - v a -/ exact intervalIntegral.integral_eq_sub_of_hasDerivAt (fun r _ => D r) (c.intervalIntegrable _ _)⟩
lemma osc {a b x y : ℝ} {v d : ℝ → ℝ} (D : ∀ r, HasDerivAt v (d r) r) (c : Continuous d) (p : x∈Set.Icc a b) (q : y∈Set.Icc a b) : (v y-v x)^2≤(b-a)*∫ r, d r^2 ∂mI a b := by
  wlog h : x≤y generalizing x y
  --> this : ∀ {x y : ℝ}, x ∈ Set.Icc a b → y ∈ Set.Icc a b → x ≤ y → (v y - v x) ^ 2 ≤ (b - a) * ∫ (r : ℝ), d r ^ 2 ∂mI a b
  --> h : ¬x ≤ y
  · rw [sub_sq_comm]; /-> ⊢ (v x - v y) ^ 2 ≤ (b - a) * ∫ (r : ℝ), d r ^ 2 ∂mI a b -/ exact this q p (by linarith)
  --> h : x ≤ y
  have z : 0≤b-a := by linarith [p.1,p.2]
  rcases h.eq_or_lt with e|l
  --> e : x = y
  · rw [e,sub_self,zero_pow two_ne_zero]; /-> ⊢ 0 ≤ (b - a) * ∫ (r : ℝ), d r ^ 2 ∂mI a b -/ positivity
  --> l : x < y
  have m : ∫ r, d r^2 ∂mI x y≤∫ r, d r^2 ∂mI a b := setIntegral_mono_set (cI (mI a b) fun r => d r^2).i (.of_forall fun _ => sq_nonneg _) (.of_forall (Set.Icc_subset_Icc p.1 q.2))
  refine le_trans ?_ (mul_le_mul (sub_le_sub q.2 p.1) m (by positivity) z)
  --> ⊢ (v y - v x) ^ 2 ≤ (y - x) * ∫ (r : ℝ), d r ^ 2 ∂mI x y
  have := ((ftc h D c).mul (2*(y-x)*(v y-v x))).le (((cI _ fun r => d r^2).mul ((y-x)^2)).add (oneI h ((v y-v x)^2))) fun r => by linarith [sq_nonneg ((y-x)*d r-(v y-v x))]
  --> this : 2 * (y - x) * (v y - v x) * (v y - v x) ≤ (y - x) ^ 2 * ∫ (x : ℝ), d x ^ 2 ∂mI x y + (y - x) * (v y - v x) ^ 2
  exact le_of_mul_le_mul_left (by linarith) (sub_pos.2 l)
lemma osc2 {a b m : ℝ} (h : a<b) {v d : ℝ → ℝ} (D : ∀ r, HasDerivAt v (d r) r) (c : Continuous d) (M : HI (mI a b) v ((b-a)*m)) : (v b-v a)^2+12*(m-(v a+v b)/2)^2≤(b-a)*∫ r, d r^2 ∂mI a b := by
  have C : Continuous v := continuous_iff_continuousAt.2 fun r => (D r).continuousAt
  let q := 12*((v a+v b)/2-m)
  let p := (b-a)*(v b-v a)-q*(a+b)/2
  have x := ftc h.le (v:=fun r => (p+q*r)*v r) (d:=fun r => q*1*v r+(p+q*r)*d r) (fun r => (((hasDerivAt_id' r).const_mul q).const_add p).mul (D r)) (by fun_prop)
  --> x : HI (mI a b) (fun r => q * 1 * v r + (p + q * r) * d r) ((p + q * b) * v b - (p + q * a) * v a)
  have y := ftc h.le (v:=fun r => p^2*r+p*q*r^2+q^2/3*r^3) (d:=fun r => (p+q*r)^2) (fun r => ((((hasDerivAt_id' r).const_mul (p^2)).add ((hasDerivAt_pow 2 r).const_mul (p*q))).add ((hasDerivAt_pow 3 r).const_mul (q^2/3))).congr_deriv (by norm_num; ring)) (by fun_prop)
  --> y : HI (mI a b) (fun r => (p + q * r) ^ 2) (p ^ 2 * b + p * q * b ^ 2 + q ^ 2 / 3 * b ^ 3 - (p ^ 2 * a + p * q * a ^ 2 + q ^ 2 / 3 * a ^ 3))
  have := ((x.sub (M.mul q)).mul (2*(b-a)^2)).le (((cI _ fun r => d r^2).mul ((b-a)^4)).add y) fun r => by linarith [sq_nonneg ((b-a)^2*d r-(p+q*r))]
  --> this : 2 * (b - a) ^ 2 * ((p + q * b) * v b - (p + q * a) * v a - q * ((b - a) * m)) ≤ (b - a) ^ 4 * ∫ (x : ℝ), d x ^ 2 ∂mI a b + (p ^ 2 * b + p * q * b ^ 2 + q ^ 2 / 3 * b ^ 3 - (p ^ 2 * a + p * q * a ^ 2 + q ^ 2 / 3 * a ^ 3))
  simp only [p,q] at this
  exact le_of_mul_le_mul_left (by linarith) (pow_pos (sub_pos.2 h) 3)
lemma cell {a b : ℝ} (h : a<b) {v d : ℝ → ℝ} (D : ∀ r, HasDerivAt v (d r) r) (c : Continuous d) (A B U k : ℝ) (A0 : 0≤A) (B0 : 0≤B) (e : A=k/(b-a)-B-max 0 (-U)*(b-a)) :
    ∃ m, (∫ r, v r ∂mI a b)=(b-a)*m ∧ A*(v b-v a)^2+12*A*(m-(v a+v b)/2)^2+U*(b-a)*m^2≤∫ r, k*d r^2+U*v r^2 ∂mI a b := by
  have C : Continuous v := continuous_iff_continuousAt.2 fun r => (D r).continuousAt
  have p := sub_pos.2 h
  --> p : 0 < b - a
  obtain ⟨x,hx,q⟩ := exists_eq_setAverage (μ:=volume) (isConnected_Icc h.le) C.continuousOn C.integrableOn_Icc (by simp) (by simp [h])
  --> x : ℝ;  hx : x ∈ Set.Icc a b;  q : v x = ⨍ (x : ℝ) in Set.Icc a b, v x
  have m : HI (mI a b) v ((b-a)*v x) := ⟨(cI _ v).i,by rw [q,setAverage_eq]; /-> ⊢ ∫ (x : ℝ), v x ∂mI a b = (b - a) * (volume.real (Set.Icc a b))⁻¹ • ∫ (x : ℝ) in Set.Icc a b, v x -/ simp [h.le,p.ne']⟩
  have V := cI (mI a b) fun r => v r^2
  --> V : HI (mI a b) (fun r => v r ^ 2) (∫ (x : ℝ), v x ^ 2 ∂mI a b)
  have W := ((V.sub (m.mul (2*v x))).add (oneI h.le (v x^2))).c (h:=fun r => (v r-v x)^2) (fun _ => by ring) rfl
  --> W : HI (mI a b) (fun r => (v r - v x) ^ 2) (∫ (x : ℝ), v x ^ 2 ∂mI a b - 2 * v x * ((b - a) * v x) + (b - a) * v x ^ 2)
  have w0 := W.pos fun _ => sq_nonneg _
  --> w0 : 0 ≤ ∫ (x : ℝ), v x ^ 2 ∂mI a b - 2 * v x * ((b - a) * v x) + (b - a) * v x ^ 2
  have w1 := W.ale (oneI h.le _) (ae_restrict_of_forall_mem measurableSet_Icc fun r q => osc D c hx q)
  --> w1 : ∫ (x : ℝ), v x ^ 2 ∂mI a b - 2 * v x * ((b - a) * v x) + (b - a) * v x ^ 2 ≤ (b - a) * ((b - a) * ∫ (r : ℝ), d r ^ 2 ∂mI a b)
  refine ⟨v x,m.e,?_⟩; rw [(((cI _ fun r => d r^2).mul k).add (V.mul U)).e]
  --> ⊢ A * (v b - v a) ^ 2 + 12 * A * (v x - (v a + v b) / 2) ^ 2 + U * (b - a) * v x ^ 2 ≤ k * ∫ (x : ℝ), d x ^ 2 ∂mI a b + U * ∫ (x : ℝ), v x ^ 2 ∂mI a b
  have e : k=(A+B+max 0 (-U)*(b-a))*(b-a) := by rw [e]; field_simp; /-> ⊢ k = k - (b - a) * B - (b - a) ^ 2 * max 0 (-U) + (b - a) * B + (b - a) ^ 2 * max 0 (-U) -/ ring
  rw [e]
  --> ⊢ … ≤ (A + B + max 0 (-U) * (b - a)) * (b - a) * ∫ (x : ℝ), d x ^ 2 ∂mI a b + U * ∫ (x : ℝ), v x ^ 2 ∂mI a b
  linarith [mul_le_mul_of_nonneg_left (osc2 h D c m) A0,mul_nonneg B0 ((sq_nonneg _).trans (osc D c hx hx)),mul_le_mul_of_nonneg_left w1 (le_max_left 0 (-U)),mul_le_mul_of_nonneg_left (le_max_right 0 (-U)) w0]
def lf (a l k : ℕ) (v : ℝ → ℝ) := ∑ i : Fin nr, gv a l k i*∫ r, v r ∂mC a i
def Qf (a l : ℕ) (v d : ℝ → ℝ) := (∑ i : Fin nr, ∫ r, ka*d r^2+UU a l i*v r^2 ∂mC a i)-(1/2-ep)/Ra a*v (Ra a)^2
lemma polarI {F : Space → ℝ} {A R} (h : IntegrableOn F (Metric.closedBall A R)) : HI mS (fun w => ∫ r, r^2*F (A+r•w.1) ∂mI 0 R) (∫ x in Metric.closedBall A R, F x) ∧ ∀ᵐ w ∂mS, Integrable (fun r => r^2*F (A+r•w.1)) (mI 0 R) := by
  let G x := (Metric.closedBall A R).indicator F (A+x)
  have a := (hI h).ind measurableSet_closedBall
  --> a : HI volume ((Metric.closedBall A R).indicator F) (∫ (x : Space) in Metric.closedBall A R, F x)
  have b : HI volume G _ := ⟨a.i.comp_add_left A,(integral_add_left_eq_self _ A).trans a.e⟩
  --> b : HI volume G (∫ (x : Space) in Metric.closedBall A R, F x)
  have m := (volume : Measure Space).measurePreserving_homeomorphUnitSphereProd
  --> m : MeasurePreserving (⇑(homeomorphUnitSphereProd Space)) (Measure.comap Subtype.val volume) (volume.toSphere.prod (Measure.volumeIoiPow (Module.finrank ℝ Space - 1)))
  rw [show Module.finrank ℝ Space-1=2 by simp] at m
  --> m : MeasurePreserving (⇑(homeomorphUnitSphereProd Space)) (Measure.comap Subtype.val volume) (volume.toSphere.prod (Measure.volumeIoiPow 2))
  have em := (homeomorphUnitSphereProd Space).measurableEmbedding
  --> em : MeasurableEmbedding ⇑(homeomorphUnitSphereProd Space)
  let P (z : S2 × Set.Ioi (0:ℝ)) := G (z.2.1•z.1.1)
  have e x : P (homeomorphUnitSphereProd Space x)=G x := by have : x.1≠0 := x.2; simp [P,this]
  have ms : MeasurableSet ({0}ᶜ : Set Space) := by simp
  have c : Integrable P (mS.prod (.volumeIoiPow 2)) := (m.integrable_comp_emb em).1 (by simp only [Function.comp_def,e]; /-> ⊢ Integrable (fun x => G ↑x) (Measure.comap Subtype.val volume) -/ exact (integrableOn_iff_comap_subtypeVal ms).1 b.i.integrableOn)
  have d := m.integral_comp em P
  --> d : ∫ (x : ↑{0}ᶜ), P ((homeomorphUnitSphereProd Space) x) ∂Measure.comap Subtype.val volume = ∫ (y : ↑(Metric.sphere 0 1) × ↑(Set.Ioi 0)), P y ∂volume.toSphere.prod (Measure.volumeIoiPow 2)
  simp only [e] at d; rw [integral_subtype_comap ms,restrict_compl_singleton,b.e] at d
  --> d : ∫ (x : Space) in Metric.closedBall A R, F x = …
  have q (w : S2) (r : Set.Ioi (0:ℝ)) : (ENNReal.ofReal (r.1^2)).toReal•P (w,r)=(Set.Iic R).indicator (fun r => r^2*F (A+r•w.1)) r.1 := by
    simp [P,G,Set.indicator,norm_smul,abs_of_pos (show 0<r.1 from r.2),sq_nonneg]
  have r : (volume.restrict (Set.Ioi 0)).restrict (Set.Iic R)=mI 0 R := by rw [Measure.restrict_restrict measurableSet_Iic,Set.Iic_inter_Ioi]; /-> ⊢ volume.restrict (Set.Ioc 0 R) = mI 0 R -/ exact restrict_Ioc_eq_restrict_Icc
  refine ⟨(HI.mk c.integral_prod_left ((integral_prod _ c).symm.trans d.symm)).c (fun w => ?_) rfl,c.prod_right_ae.mono fun w i => ?_⟩
  --> w : ↑S2
  --> ⊢ ∫ (y : ↑(Set.Ioi 0)), P (w, y) ∂Measure.volumeIoiPow 2 = ∫ (r : ℝ), r ^ 2 * F (A + r • ↑w) ∂mI 0 R
  · rw [Measure.volumeIoiPow,integral_withDensity_eq_integral_toReal_smul (by fun_prop) (by simp)]
    --> ⊢ ∫ (x : ↑(Set.Ioi 0)), (ENNReal.ofReal (↑x ^ 2)).toReal • P (w, x) ∂Measure.comap Subtype.val volume = …
    simp only [q]; /-> ⊢ ∫ (x : ↑(Set.Ioi 0)), (Set.Iic R).indicator (fun r => r ^ 2 * F (A + r • ↑w)) ↑x ∂Measure.comap Subtype.val volume = … -/ rw [integral_subtype_comap measurableSet_Ioi,integral_indicator measurableSet_Iic,r]
  --> w : ↑S2;  i : Integrable (fun y => P (w, y)) (Measure.volumeIoiPow 2)
  · rw [Measure.volumeIoiPow,integrable_withDensity_iff_integrable_smul' (by fun_prop) (by simp)] at i
    --> i : Integrable (fun x => (ENNReal.ofReal (↑x ^ 2)).toReal • P (w, x)) (Measure.comap Subtype.val volume)
    simp only [q] at i; rw [← r]
    --> i : Integrable (fun x => (Set.Iic R).indicator (fun r => r ^ 2 * F (A + r • ↑w)) ↑x) (Measure.comap Subtype.val volume)
    --> ⊢ Integrable (fun r => r ^ 2 * F (A + r • ↑w)) ((volume.restrict (Set.Ioi 0)).restrict (Set.Iic R))
    exact (integrable_indicator_iff measurableSet_Iic).1 ((integrableOn_iff_comap_subtypeVal measurableSet_Ioi).2 i)
lemma swp (a b : ℝ) {F : ℝ → S2 → ℝ} (c : Continuous fun p : ℝ × S2 => F p.1 p.2) : HI (mI a b) (fun r => ∫ w, F r w ∂mS) (∫ w, (∫ r, F r w ∂mI a b) ∂mS) := by
  have i : Integrable (fun p : ℝ × S2 => F p.1 p.2) ((mI a b).prod mS) := by
    rw [Measure.restrict_prod_eq_prod_univ]; /-> ⊢ Integrable (fun p => F p.1 p.2) ((volume.prod mS).restrict (Set.Icc a b ×ˢ Set.univ)) -/ exact c.continuousOn.integrableOn_compact (isCompact_Icc.prod isCompact_univ)
  exact ⟨i.integral_prod_left,integral_integral_swap i⟩
def yf (j : Fin 9) (f : Space → ℝ) (r : ℝ) := ip mS (YY j) fun w => r*f (r•w.1)
lemma yfC {f} (c : Continuous f) (j) : Continuous (yf j f) := cP (by fun_prop)
lemma gsB (f : Space → ℝ) (x) (w : S2) : fderiv ℝ f x w^2≤gs f x := by
  rw [linS]; refine (sum_mul_sq_le_sq_mul_sq _ _ _).trans ?_; rw [← nsq]; /-> ⊢ ‖↑w‖ ^ 2 * ∑ i, (fderiv ℝ f x) (ee i) ^ 2 ≤ gs f x -/ simp [gs]
def Bl (a : ℕ) := Metric.closedBall (Nu a) (Ra a)
lemma ZZ0 (a) : 0≤ZZ a := Nat.cast_nonneg _
lemma UUe (a l i) : UU a l i=UU a 0 i+ka/rr a (i+1)^2*ev l := by simp [UU,ev]; /-> ⊢ ka * (↑l * (↑l + 1)) / rr a (i + 1) ^ 2 = ka / rr a (i + 1) ^ 2 * (↑l * (↑l + 1)) -/ ring
def Vs (s : ℝ) (x : Space) := ph 0 s ‖x-Nu 0‖+ph 1 s ‖x-Nu 1‖-K (s+s) 0/2
def wid : Option (Fin 2 × Fin nr) → ℝ := fun o => o.elim so fun p => ss p.1 p.2
def Wv (x : Space) := univ.sup' univ_nonempty fun o => Vs (wid o) x
lemma WvL (o x) : Vs (wid o) x≤Wv x := le_sup' (fun o => Vs (wid o) x) (mem_univ o)
@[fun_prop] lemma KC (s) : Continuous (K s) := by unfold K boys; fun_prop
@[fun_prop] lemma WvC : Continuous Wv := Continuous.finset_sup'_apply _ fun _ _ => by unfold Vs ph; /-> ⊢ Continuous fun x => ∑ k ∈ range 24, ch 0 k * K (wid x✝¹ + sk k) (‖x - Nu 0‖ ^ 2) + ∑ k ∈ range 24, ch 1 k * K (wid x✝¹ + sk k) (‖x - Nu 1‖ ^ 2) - K (wid x✝¹ + wid x✝¹) 0 / 2 -/ fun_prop
lemma Kmono {s r t : ℝ} (h : 0< s) (p : 0≤r) (q : r≤t) : K s (t^2)≤K s (r^2) ∧ r*K s (r^2)≤t*K s (t^2) := by
  constructor
  --> ⊢ K s (t ^ 2) ≤ K s (r ^ 2)
  · rw [Kt h,Kt h]; /-> ⊢ 2 / √π * ∫ (t_1 : ℝ) in 0..1 / √s, rexp (-t ^ 2 * t_1 ^ 2) ≤ 2 / √π * ∫ (t : ℝ) in 0..1 / √s, rexp (-r ^ 2 * t ^ 2) -/ exact mul_le_mul_of_nonneg_left (intervalIntegral.integral_mono (by positivity) (Continuous.intervalIntegrable (by fun_prop) _ _) (Continuous.intervalIntegrable (by fun_prop) _ _) fun x => by dsimp only; gcongr) (by positivity)
  --> ⊢ r * K s (r ^ 2) ≤ t * K s (t ^ 2)
  have e r : r*K s (r^2)=2/√π*∫ x in r*0..r*(1/√s), exp (-x^2) := by
    rw [← intervalIntegral.mul_integral_comp_mul_left,Kt h]; simp only [mul_pow,neg_mul]; /-> ⊢ r * (2 / √π * ∫ (t : ℝ) in 0..1 / √s, rexp (-(r ^ 2 * t ^ 2))) = 2 / √π * (r * ∫ (x : ℝ) in 0..1 / √s, rexp (-(r ^ 2 * x ^ 2))) -/ ring
  simp only [e,mul_zero]
  exact mul_le_mul_of_nonneg_left (intervalIntegral.integral_mono_interval le_rfl (by positivity) (by gcongr) (.of_forall fun _ => (exp_pos _).le) (Continuous.intervalIntegrable (by fun_prop) _ _)) (by positivity)
section Fa
variable (hF : Facts) {a : ℕ} (ha : a<2)
include hF ha
lemma dr0 (i : Fin nr) : rr a i<rr a (i+1) := sub_pos.1 ((hF.2.1 a ha).2.2.2.2 i i.2).1
lemma rr0 : rr a 0=0 := (hF.2.1 a ha).1
lemma Ra0 : 0<Ra a := (hF.2.1 a ha).2.1
lemma rrM {i j} (h : i≤j) (n : j≤nr) : rr a i≤rr a j := by
  induction j,h using Nat.le_induction with
  --> n : i ≤ nr  ⊢ rr a i ≤ rr a i
  | base => rfl
  --> ih : j ≤ nr → rr a i ≤ rr a j;  n : j + 1 ≤ nr  ⊢ rr a i ≤ rr a (j + 1)
  | succ j _ ih => exact (ih (by omega)).trans (dr0 hF ha ⟨j,n⟩).le
lemma rrB (i : Fin nr) : 0≤rr a i ∧ rr a (i+1)≤Ra a := ⟨rr0 hF ha ▸ rrM hF ha (Nat.zero_le _) i.2.le,rrM hF ha i.2 le_rfl⟩
lemma cells {f : ℝ → ℝ} (h : IntegrableOn f (Set.Icc 0 (Ra a))) : ∑ i : Fin nr, ∫ r, f r ∂mC a i=∫ r, f r ∂mI 0 (Ra a) := by
  have := intervalIntegral.sum_integral_adjacent_intervals (a:=rr a) (n:=nr) fun i n => (intervalIntegrable_iff_integrableOn_Icc_of_le (dr0 hF ha ⟨i,n⟩).le).2 (h.mono_set (Set.Icc_subset_Icc (rrB hF ha ⟨i,n⟩).1 (rrB hF ha ⟨i,n⟩).2))
  --> this : ∑ k ∈ range nr, ∫ (x : ℝ) in rr a k..rr a (k + 1), f x = ∫ (x : ℝ) in rr a 0..rr a nr, f x
  rw [sum_range,rr0 hF ha] at this
  --> this : ∑ i, ∫ (x : ℝ) in rr a ↑i..rr a (↑i + 1), f x = ∫ (x : ℝ) in 0..rr a nr, f x
  simp only [Ici' (dr0 hF ha _).le,Ici' (Ra0 hF ha).le]; /-> ⊢ ∑ x, ∫ (r : ℝ) in rr a ↑x..rr a (↑x + 1), f r = ∫ (r : ℝ) in 0..Ra a, f r -/ exact this
lemma radI {l} (hl : l<4) {v d : ℝ → ℝ} (D : ∀ r, HasDerivAt v (d r) r) (c : Continuous d) (v0 : v 0=0) : 0≤Qf a l v d+∑ k : Fin 4, lam a l k*lf a l k v^2 := by
  obtain ⟨s,b,e,-⟩ := hF.2.2.1 a ha l hl
  --> s : ∀ i < nr, 0 ≤ al a l i ∧ psd 7 fun p q => St a l i p q;  b : 0 < nr
  --> e : psd 5 fun p q => (de p q * if p = 4 then -(1 / 2 - ep) / rr a nr else lam a l p) - QQ a l nr p q
  let t n k := ∑ i∈range n, gv a l k i*∫ r, v r ∂mC a i
  let z n k := if k=4 then v (rr a n) else t n k
  let Q n := ∑ p∈range 5, ∑ q∈range 5, z n p*QQ a l n p q*z n q
  have st i (h : i∈range nr) : Q i-Q (i+1)≤∫ r, ka*d r^2+UU a l i*v r^2 ∂mC a i := by
    rw [mem_range] at h
    --> h : i < nr
    obtain ⟨m,p,q⟩ := cell (a:=rr a i) (b:=rr a (i+1)) (dr0 hF ha ⟨i,h⟩) D c (al a l i) (be a i) (UU a l i) ka (s i h).1 ((hF.2.1 a ha).2.2.2.2 i h).2.2 rfl
    --> m : ℝ;  p : ∫ (r : ℝ), v r ∂mI (rr a i) (rr a (i + 1)) = (rr a (i + 1) - rr a i) * m
    --> q : al a l i * (v (rr a (i + 1)) - v (rr a i)) ^ 2 + 12 * al a l i * (m - (v (rr a i) + v (rr a (i + 1))) / 2) ^ 2 + UU a l i * (rr a (i + 1) - rr a i) * m ^ 2 ≤ ∫ (r : ℝ), ka * d r ^ 2 + UU a l i * v r ^ 2 ∂mI (rr a i) (rr a (i + 1))
    have T k : t (i+1) k=t i k+gv a l k i*((rr a (i+1)-rr a i)*m) := by rw [← p]; /-> ⊢ t (i + 1) k = t i k + gv a l k i * ∫ (r : ℝ), v r ∂mI (rr a i) (rr a (i + 1)) -/ exact sum_range_succ _ _
    have := (s i h).2 fun k => if k=6 then m else if k=5 then v (rr a (i+1)) else z i k
    --> this : 0 ≤ ∑ i_1 ∈ range 7, ∑ j ∈ range 7, (if i_1 = 6 then m else if i_1 = 5 then v (rr a (i + 1)) else z i i_1) * (fun p q => St a l i p q) i_1 j * if j = 6 then m else if j = 5 then v (rr a (i + 1)) else z i j
    refine le_trans ?_ q
    --> ⊢ Q i - Q (i + 1) ≤ al a l i * (v (rr a (i + 1)) - v (rr a i)) ^ 2 + 12 * al a l i * (m - (v (rr a i) + v (rr a (i + 1))) / 2) ^ 2 + UU a l i * (rr a (i + 1) - rr a i) * m ^ 2
    simp [sum_range_succ,St,Numerics.tr,de,z,dr] at this
    simp [Q,z,T,sum_range_succ]; linarith only [this]
  have S := sum_le_sum st; rw [sum_range_sub',sum_range] at S
  --> S : Q 0 - Q nr ≤ ∑ i, ∫ (r : ℝ), ka * d r ^ 2 + UU a l ↑i * v r ^ 2 ∂mC a ↑i
  have Z : Q 0=0 := by simp [Q,z,t,rr0 hF ha,v0]
  have E := e (z nr)
  have T k : t nr k=lf a l k v := sum_range _
  rw [Z] at S; simp [Q,z,T,sum_range_succ,de] at S E
  simp [Qf,Ra,Fin.sum_univ_four]; /-> ⊢ 0 ≤ ∑ i, ∫ (r : ℝ), ka * d r ^ 2 + UU a l ↑i * v r ^ 2 ∂mC a ↑i - (2⁻¹ - ep) / rr a nr * v (rr a nr) ^ 2 + (lam a l 0 * lf a l 0 v ^ 2 + lam a l 1 * lf a l 1 v ^ 2 + lam a l 2 * lf a l 2 v ^ 2 + lam a l 3 * lf a l 3 v ^ 2) -/ linear_combination S+E
lemma radB {l} (hl : l<4) {v : ℝ → ℝ} (c : Continuous v) : ∑ k : Fin 4, lf a l k v^2≤∫ r, v r^2 ∂mI 0 (Ra a) := by
  have p := (hF.2.2.1 a ha l hl).2.2.2.1 (lf a l · v)
  --> p : 0 ≤ ∑ i ∈ range 4, ∑ j ∈ range 4, lf a l i v * (fun p q => de p q - ∑ i ∈ range nr, dr a i * gv a l p i * gv a l q i) i j * lf a l j v
  let g (i : ℕ) := ∑ k : Fin 4, lf a l k v*gv a l k i
  have q := sum_le_sum (s:=univ) fun (i : Fin nr) _ => (((cI (mC a i) v).mul (g i)).mul 2).le ((cI _ fun r => v r^2).add (oneI (dr0 hF ha i).le (g i^2))) fun r => by linarith [sq_nonneg (v r-g i)]
  --> q : ∑ i, 2 * (g ↑i * ∫ (x : ℝ), v x ∂mC a ↑i) ≤ ∑ i, (∫ (x : ℝ), v x ^ 2 ∂mC a ↑i + (rr a (↑i + 1) - rr a ↑i) * g ↑i ^ 2)
  have e : ∑ i : Fin nr, g i*∫ r, v r ∂mC a i=∑ k : Fin 4, lf a l k v^2 := by
    simp only [g,sum_mul]; rw [sum_comm]; sc k; simp only [mul_assoc,← mul_sum,sq]; /-> k : Fin 4;  x✝ : k ∈ univ  ⊢ lf a l (↑k) v * ∑ i, gv a l ↑k ↑i * ∫ (r : ℝ), v r ∂mC a ↑i = lf a l (↑k) v * lf a l (↑k) v -/ rfl
  have f : ∑ i : Fin nr, (rr a (i+1)-rr a i)*g i^2=∑ p : Fin 4, ∑ q : Fin 4, lf a l p v*(∑ i : Fin nr, dr a i*gv a l p i*gv a l q i)*lf a l q v := by
    simp only [g,sq,sum_mul_sum]; simp only [mul_sum,sum_mul]; rw [sum_comm]; sc p; rw [sum_comm]; sc q; sc i; unfold dr; /-> p : Fin 4;  x✝² : p ∈ univ;  q : Fin 4;  x✝¹ : q ∈ univ;  i : Fin nr;  x✝ : i ∈ univ  ⊢ (rr a (↑i + 1) - rr a ↑i) * (lf a l (↑p) v * gv a l ↑p ↑i * (lf a l (↑q) v * gv a l ↑q ↑i)) = lf a l (↑p) v * ((rr a (↑i + 1) - rr a ↑i) * gv a l ↑p ↑i * gv a l ↑q ↑i) * lf a l (↑q) v -/ ring
  rw [← mul_sum,e,sum_add_distrib,f,cells hF ha (cI _ fun r => v r^2).i] at q
  --> q : 2 * ∑ k, lf a l (↑k) v ^ 2 ≤ ∫ (r : ℝ), v r ^ 2 ∂mI 0 (Ra a) + ∑ p, ∑ q, (lf a l (↑p) v * ∑ i, dr a ↑i * gv a l ↑p ↑i * gv a l ↑q ↑i) * lf a l (↑q) v
  simp [sum_range,Fin.sum_univ_four,de] at p q ⊢; /-> ⊢ lf a l 0 v ^ 2 + lf a l 1 v ^ 2 + lf a l 2 v ^ 2 + lf a l 3 v ^ 2 ≤ ∫ (r : ℝ), v r ^ 2 ∂mI 0 (Ra a) -/ linarith
lemma rayI {u d A P : ℝ → ℝ} (D : ∀ r, HasDerivAt u (d r) r) (c : Continuous d) (ac : Continuous A) (pi : IntegrableOn P (Set.Icc 0 (Ra a)))
    (h : ∀ i : Fin nr, ∀ r∈Set.Icc (rr a i) (rr a (i+1)), ka*A r+(1/2-ep)*r^2*d r^2+(vv a i*r^2-ZZ a*r)*u r^2≤P r) :
    Qf a 0 (fun r => r*u r) (fun r => 1*u r+r*d r)+ka*∑ i : Fin nr, ∫ r, A r ∂mC a i≤∫ r, P r ∂mI 0 (Ra a) := by
  have C : Continuous u := continuous_iff_continuousAt.2 fun r => (D r).continuousAt
  have V r := (hasDerivAt_id' r).fun_mul (D r)
  --> V : ∀ (r : ℝ), HasDerivAt (fun i => i * u i) (1 * u r + r * d r) r
  have k := (hF.2.1 a ha).2.2.2.1
  --> k : ka + ZZ a * rr a 1 ≤ 1 / 2 - ep
  let b i := rr a i*u (rr a i)*u (rr a i)
  have s (i : Fin nr) : (∫ r, ka*(1*u r+r*d r)^2+UU a 0 i*(r*u r)^2 ∂mC a i)+ka*(∫ r, A r ∂mC a i)≤(∫ r, P r ∂mC a i)+(1/2-ep)*(b (i+1)-b i) := by
    have B := rrB hF ha i; have l := (dr0 hF ha i).le
    --> B : 0 ≤ rr a ↑i ∧ rr a (↑i + 1) ≤ Ra a;  l : rr a ↑i ≤ rr a (↑i + 1)
    have T := cI (mC a i) fun r => (1*u r+r*d r)^2
    --> T : HI (mC a ↑i) (fun r => (1 * u r + r * d r) ^ 2) (∫ (x : ℝ), (1 * u x + x * d x) ^ 2 ∂mC a ↑i)
    have T0 := T.pos fun _ => sq_nonneg _
    --> T0 : 0 ≤ ∫ (x : ℝ), (1 * u x + x * d x) ^ 2 ∂mC a ↑i
    have U := (cI (mC a i) fun r => (r*u r)^2).mul (UU a 0 i)
    --> U : HI (mC a ↑i) (fun x => UU a 0 ↑i * (x * u x) ^ 2) (UU a 0 ↑i * ∫ (x : ℝ), (x * u x) ^ 2 ∂mC a ↑i)
    have r1 : 0<rr a 1 := by simpa [rr0 hF ha] using dr0 hF ha ⟨0,i.pos⟩
    have := (((T.mul (1/2-ep)).add U).add ((cI _ A).mul ka)).ale (((hI (pi.mono_set (Set.Icc_subset_Icc B.1 B.2))).add ((ftc l (fun r => (V r).fun_mul (D r)) (by fun_prop)).mul (1/2-ep))).add (oneI l (if i.1=0 then ZZ a*∫ r, (1*u r+r*d r)^2 ∂mC a i else 0))) (ae_restrict_of_forall_mem measurableSet_Icc fun r m => by
      --> r : ℝ;  m : r ∈ Set.Icc (rr a ↑i) (rr a (↑i + 1))
      --> ⊢ (1 / 2 - ep) * (1 * u r + r * d r) ^ 2 + UU a 0 ↑i * (r * u r) ^ 2 + ka * A r ≤ P r + (1 / 2 - ep) * ((1 * u r + r * d r) * u r + r * u r * d r) + if ↑i = 0 then ZZ a * ∫ (r : ℝ), (1 * u r + r * d r) ^ 2 ∂mC a ↑i else 0
      have H := h i r m; have r0 := B.1.trans m.1
      --> H : ka * A r + (1 / 2 - ep) * r ^ 2 * d r ^ 2 + (vv a ↑i * r ^ 2 - ZZ a * r) * u r ^ 2 ≤ P r
      --> r0 : 0 ≤ r
      simp only [UU,Nat.cast_zero,zero_mul,mul_zero,zero_div,add_zero]; split_ifs with z
      --> z : ↑i = 0  ⊢ … + (vv a ↑i - 0) * (r * u r) ^ 2 + ka * A r ≤ … + …
      · have : r*u r^2≤∫ r, (1*u r+r*d r)^2 ∂mC a i := by
          rcases r0.eq_or_lt with e|p
          --> e : 0 = r
          · rwa [← e,zero_mul]
          --> p : 0 < r
          have o := osc V (by fun_prop) ⟨le_rfl,r0⟩ ⟨r0,le_rfl⟩
          --> o : (r * u r - 0 * u 0) ^ 2 ≤ (r - 0) * ∫ (r : ℝ), (1 * u r + r * d r) ^ 2 ∂mI 0 r
          exact le_trans (b:=∫ r, (1*u r+r*d r)^2 ∂mI 0 r) (le_of_mul_le_mul_left (by linarith only [o]) p) (setIntegral_mono_set T.i (.of_forall fun _ => sq_nonneg _) (.of_forall (Set.Icc_subset_Icc (by rw [z,rr0 hF ha]) m.2)))
        linarith [mul_le_mul_of_nonneg_left this (ZZ0 a)]
      --> z : ¬↑i = 0  ⊢ … + (vv a ↑i - ZZ a / rr a ↑i) * (r * u r) ^ 2 + ka * A r ≤ … + 0
      · have p : 0<rr a i := r1.trans_le (rrM hF ha (by omega) i.2.le)
        have : ZZ a≤ZZ a/rr a i*r := by rw [div_mul_eq_mul_div,le_div_iff₀ p]; /-> ⊢ ZZ a * rr a ↑i ≤ ZZ a * r -/ exact mul_le_mul_of_nonneg_left m.1 (ZZ0 a)
        linear_combination H+r*u r^2*this)
    --> this : (1 / 2 - ep) * ∫ (x : ℝ), (1 * u x + x * d x) ^ 2 ∂mC a ↑i + UU a 0 ↑i * ∫ (x : ℝ), (x * u x) ^ 2 ∂mC a ↑i + ka * ∫ (x : ℝ), A x ∂mC a ↑i ≤ (∫ (x : ℝ) in Set.Icc (rr a ↑i) (rr a (↑i + 1)), P x) + (1 / 2 - ep) * (rr a (↑i + 1) * u (rr a (↑i + 1)) * u (rr a (↑i + 1)) - rr a ↑i * u (rr a ↑i) * u (rr a ↑i)) + (rr a (↑i + 1) - rr a ↑i) * if ↑i = 0 then ZZ a * ∫ (r : ℝ), (1 * u r + r * d r) ^ 2 ∂mC a ↑i else 0
    rw [((T.mul ka).add U).e]; simp only [b]
    --> ⊢ ka * ∫ (x : ℝ), (1 * u x + x * d x) ^ 2 ∂mC a ↑i + UU a 0 ↑i * ∫ (x : ℝ), (x * u x) ^ 2 ∂mC a ↑i + ka * ∫ (r : ℝ), A r ∂mC a ↑i ≤ ∫ (r : ℝ), P r ∂mC a ↑i + (1 / 2 - ep) * (rr a (↑i + 1) * u (rr a (↑i + 1)) * u (rr a (↑i + 1)) - rr a ↑i * u (rr a ↑i) * u (rr a ↑i))
    have K := mul_le_mul_of_nonneg_left k T0
    --> K : (∫ (x : ℝ), (1 * u x + x * d x) ^ 2 ∂mC a ↑i) * (ka + ZZ a * rr a 1) ≤ (∫ (x : ℝ), (1 * u x + x * d x) ^ 2 ∂mC a ↑i) * (1 / 2 - ep)
    split_ifs at this with z
    --> z : ↑i = 0
    --> this : … ≤ … + (rr a (↑i + 1) - rr a ↑i) * (ZZ a * ∫ (x : ℝ), (1 * u x + x * d x) ^ 2 ∂mC a ↑i)
    · rw [show rr a (i+1)-rr a i=rr a 1 by simp [z,rr0 hF ha]] at this; /-> this : … ≤ … + rr a 1 * … -/ linarith
    --> z : ¬↑i = 0;  this : … ≤ … + (rr a (↑i + 1) - rr a ↑i) * 0
    · linarith [mul_nonneg T0 (mul_nonneg (ZZ0 a) r1.le)]
  have S := sum_le_sum (s:=univ) fun i _ => s i
  --> S : ∑ i, (∫ (r : ℝ), ka * (1 * u r + r * d r) ^ 2 + UU a 0 ↑i * (r * u r) ^ 2 ∂mC a ↑i + ka * ∫ (r : ℝ), A r ∂mC a ↑i) ≤ ∑ i, (∫ (r : ℝ), P r ∂mC a ↑i + (1 / 2 - ep) * (b (↑i + 1) - b ↑i))
  simp only [sum_add_distrib,← mul_sum] at S
  --> S : ∑ x, ∫ (r : ℝ), ka * (1 * u r + r * d r) ^ 2 + UU a 0 ↑x * (r * u r) ^ 2 ∂mC a ↑x + ka * ∑ i, ∫ (r : ℝ), A r ∂mC a ↑i ≤ ∑ x, ∫ (r : ℝ), P r ∂mC a ↑x + (1 / 2 - ep) * ∑ i, (b (↑i + 1) - b ↑i)
  rw [cells hF ha pi,← sum_range (fun i => b (i+1)-b i),sum_range_sub] at S
  --> S : … ≤ ∫ (r : ℝ), P r ∂mI 0 (Ra a) + (1 / 2 - ep) * (b nr - b 0)
  have : (1/2-ep)/Ra a*(Ra a*u (Ra a))^2=(1/2-ep)*(b nr-b 0) := by simp only [b,rr0 hF ha,zero_mul,sub_zero,Ra]; /-> ⊢ (1 / 2 - ep) / rr a nr * (rr a nr * u (rr a nr)) ^ 2 = (1 / 2 - ep) * (rr a nr * u (rr a nr) * u (rr a nr)) -/ field_simp
  simp only [Qf]; /-> ⊢ ∑ x, ∫ (r : ℝ), ka * (1 * u r + r * d r) ^ 2 + UU a 0 ↑x * (r * u r) ^ 2 ∂mC a ↑x - (1 / 2 - ep) / Ra a * (Ra a * u (Ra a)) ^ 2 + ka * ∑ i, ∫ (r : ℝ), A r ∂mC a ↑i ≤ ∫ (r : ℝ), P r ∂mI 0 (Ra a) -/ linarith
lemma ballI {f} (d : Sm f) {P : Space → ℝ} (pi : IntegrableOn P (Bl a))
    (h : ∀ (i : Fin nr) (x : Space), ‖x‖∈Set.Icc (rr a i) (rr a (i+1)) → (1/2-ep)*gs f x+(vv a i-ZZ a/‖x‖)*f x^2≤P (Nu a+x)) :
    0≤(∫ x in Bl a, P x)+∑ j, ∑ k : Fin 4, lam a (dg j) k*lf a (dg j) k (yf j f)^2 := by
  have c := d.continuous; have c' := dCont d
  --> c : Continuous f;  c' : Continuous fun x => fderiv ℝ f x
  obtain ⟨-,-,-,k0,-,-,n0,-⟩ := hF.2.2.2.2.1
  --> k0 : 0 < ka;  n0 : 0 < nr
  have kk : ka≤1/2-ep := by
    have : 0≤rr a 1 := rr0 hF ha ▸ rrM hF ha zero_le_one n0
    linarith [(hF.2.1 a ha).2.2.2.1,mul_nonneg (ZZ0 a) this]
  let v (r : ℝ) (w : S2) := r*f (r•w.1)
  let v' (r : ℝ) (w : S2) := 1*f (r•w.1)+r*fderiv ℝ f (r•w.1) w
  let A (r : ℝ) (w : S2) := r^2*(gs f (r•w.1)-fderiv ℝ f (r•w.1) w^2)
  have gc := gsC d
  --> gc : Continuous (gs f)
  have A0 r w : 0≤A r w := mul_nonneg (sq_nonneg _) (sub_nonneg.2 (gsB _ _ _))
  have D (w : S2) (r : ℝ) : HasDerivAt (fun r : ℝ => f (r•w.1)) (fderiv ℝ f (r•w.1) w) r := (d.differentiable (by simp) _).hasFDerivAt.comp_hasDerivAt r (by simpa using (hasDerivAt_id' r).smul_const w.1)
  have V r w : HasDerivAt (v · w) (v' r w) r := (hasDerivAt_id' r).fun_mul (D w r)
  let y' j r := ip mS (YY j) (v' r)
  have yc := yfC c
  --> yc : ∀ (j : Fin 9), Continuous (yf j f)
  have yc' j : Continuous (y' j) := cP (by fun_prop)
  have Y j r : HasDerivAt (yf j f) (y' j r) r := dInt (by fun_prop) (by fun_prop) (fun r w => (V r w).const_mul (YY j w)) r
  let z r w := v r w-∑ j, yf j f r*YY j w
  let z' r w := v' r w-∑ j, y' j r*YY j w
  have Z r : HI mS (fun w => z r w^2) ((∫ w, v r w^2 ∂mS)-∑ j, yf j f r^2) := YO.res (f:=v r) (by fun_prop)
  have Z' r : HI mS (fun w => z' r w^2) ((∫ w, v' r w^2 ∂mS)-∑ j, y' j r^2) := YO.res (f:=v' r) (by fun_prop)
  have s (i : Fin nr) := ((swp (rr a i) (rr a (i+1)) (F:=fun r w => ka*z' r w^2+UU a 3 i*z r w^2) (by fun_prop)).add (HI.sum fun j => cI _ fun r => ka*y' j r^2+UU a (dg j) i*yf j f r^2)).ale
    ((swp _ _ (F:=fun r w => ka*v' r w^2+UU a 0 i*v r w^2) (by fun_prop)).add ((swp _ _ (F:=A) (by fun_prop)).mul ka)) (ae_restrict_of_forall_mem measurableSet_Icc fun r m => by
      --> i : Fin nr;  r : ℝ;  m : r ∈ Set.Icc (rr a ↑i) (rr a (↑i + 1))
      --> ⊢ ∫ (w : ↑S2), ka * z' r w ^ 2 + UU a 3 ↑i * z r w ^ 2 ∂mS + ∑ i_1, (ka * y' i_1 r ^ 2 + UU a (dg i_1) ↑i * yf i_1 f r ^ 2) ≤ ∫ (w : ↑S2), ka * v' r w ^ 2 + UU a 0 ↑i * v r w ^ 2 ∂mS + ka * ∫ (w : ↑S2), A r w ∂mS
      have r0 := (rrB hF ha i).1.trans m.1
      --> r0 : 0 ≤ r
      have b0 := (rrB hF ha i).1.trans_lt (dr0 hF ha i)
      --> b0 : 0 < rr a (↑i + 1)
      have g : 12*(∫ w, v r w^2 ∂mS)≤rr a (i+1)^2*(∫ w, A r w ∂mS)+∑ j, (12-ev (dg j))*yf j f r^2 := by
        have e j : yf j f r=r*ip mS (YY j) fun w => f (r•w.1) := by simp only [yf,ip,mul_left_comm _ r,integral_const_mul]
        simp only [e,v,mul_pow,integral_const_mul,mul_left_comm _ (r^2),← mul_sum]
        --> ⊢ r ^ 2 * (12 * ∫ (a : ↑S2), f (r • ↑a) ^ 2 ∂mS) ≤ … + r ^ 2 * ∑ i, (12 - ev (dg i)) * (ip mS (YY i) fun w => f (r • ↑w)) ^ 2
        linear_combination r^2*ang d r+mul_le_mul_of_nonneg_right (pow_le_pow_left₀ r0 m.2 2) (show 0≤∫ w, A r w ∂mS from integral_nonneg (A0 r))
      rw [(((Z' r).mul _).add ((Z r).mul _)).e,(((cI mS fun w => v' r w^2).mul _).add ((cI mS fun w => v r w^2).mul _)).e]
      --> ⊢ ka * (∫ (w : ↑S2), v' r w ^ 2 ∂mS - ∑ j, y' j r ^ 2) + UU a 3 ↑i * (∫ (w : ↑S2), v r w ^ 2 ∂mS - ∑ j, yf j f r ^ 2) + … ≤ ka * ∫ (x : ↑S2), v' r x ^ 2 ∂mS + UU a 0 ↑i * ∫ (x : ↑S2), v r x ^ 2 ∂mS + ka * ∫ (w : ↑S2), A r w ∂mS
      simp only [UUe a 3,UUe a (dg _),add_mul,sum_add_distrib,mul_assoc,← mul_sum]
      --> ⊢ … + (UU a 0 ↑i * … + ka / rr a (↑i + 1) ^ 2 * (ev 3 * (∫ (w : ↑S2), v r w ^ 2 ∂mS - ∑ j, yf j f r ^ 2))) + (ka * ∑ j, y' j r ^ 2 + (UU a 0 ↑i * ∑ j, yf j f r ^ 2 + ka / rr a (↑i + 1) ^ 2 * ∑ i, ev (dg i) * yf i f r ^ 2)) ≤ ka * ∫ (w : ↑S2), v' r w ^ 2 ∂mS + UU a 0 ↑i * ∫ (w : ↑S2), v r w ^ 2 ∂mS + ka * ∫ (w : ↑S2), A r w ∂mS
      have g := mul_le_mul_of_nonneg_left g (show 0≤ka/rr a (i+1)^2 by positivity)
      --> g : ka / rr a (↑i + 1) ^ 2 * (12 * ∫ (w : ↑S2), v r w ^ 2 ∂mS) ≤ ka / rr a (↑i + 1) ^ 2 * (… + …)
      rw [mul_add,← mul_assoc _ (rr a _^2),div_mul_cancel₀ _ (by positivity)] at g
      --> g : … ≤ ka * ∫ (w : ↑S2), A r w ∂mS + ka / rr a (↑i + 1) ^ 2 * …
      simp only [sub_mul,sum_sub_distrib,← mul_sum] at g
      --> g : … ≤ ka * ∫ (w : ↑S2), A r w ∂mS + ka / rr a (↑i + 1) ^ 2 * (12 * ∑ i, yf i f r ^ 2 - ∑ x, ev (dg x) * yf x f r ^ 2)
      rw [show ev 3=12 by norm_num [ev]]; /-> ⊢ … + (… + ka / rr a (↑i + 1) ^ 2 * (12 * …)) + … ≤ … -/ linarith only [g])
  --> s : ∀ (i : Fin nr), ∫ (w : ↑S2), ∫ (r : ℝ), ka * z' r w ^ 2 + UU a 3 ↑i * z r w ^ 2 ∂mI (rr a ↑i) (rr a (↑i + 1)) ∂mS + ∑ i_1, ∫ (x : ℝ), ka * y' i_1 x ^ 2 + UU a (dg i_1) ↑i * yf i_1 f x ^ 2 ∂mI (rr a ↑i) (rr a (↑i + 1)) ≤ ∫ (w : ↑S2), ∫ (r : ℝ), ka * v' r w ^ 2 + UU a 0 ↑i * v r w ^ 2 ∂mI (rr a ↑i) (rr a (↑i + 1)) ∂mS + ka * ∫ (w : ↑S2), ∫ (r : ℝ), A r w ∂mI (rr a ↑i) (rr a (↑i + 1)) ∂mS
  have S := sum_le_sum (s:=univ) fun i _ => s i
  --> S : ∑ i, (∫ (w : ↑S2), ∫ (r : ℝ), ka * z' r w ^ 2 + UU a 3 ↑i * z r w ^ 2 ∂mI (rr a ↑i) (rr a (↑i + 1)) ∂mS + ∑ i_1, ∫ (x : ℝ), ka * y' i_1 x ^ 2 + UU a (dg i_1) ↑i * yf i_1 f x ^ 2 ∂mI (rr a ↑i) (rr a (↑i + 1))) ≤ ∑ i, (∫ (w : ↑S2), ∫ (r : ℝ), ka * v' r w ^ 2 + UU a 0 ↑i * v r w ^ 2 ∂mI (rr a ↑i) (rr a (↑i + 1)) ∂mS + ka * ∫ (w : ↑S2), ∫ (r : ℝ), A r w ∂mI (rr a ↑i) (rr a (↑i + 1)) ∂mS)
  simp only [sum_add_distrib,← mul_sum] at S; rw [sum_comm] at S
  --> S : ∑ x, ∫ (w : ↑S2), ∫ (r : ℝ), ka * z' r w ^ 2 + UU a 3 ↑x * z r w ^ 2 ∂mI (rr a ↑x) (rr a (↑x + 1)) ∂mS + ∑ y, ∑ x, ∫ (x_1 : ℝ), ka * y' y x_1 ^ 2 + UU a (dg y) ↑x * yf y f x_1 ^ 2 ∂mI (rr a ↑x) (rr a (↑x + 1)) ≤ ∑ x, ∫ (w : ↑S2), ∫ (r : ℝ), ka * v' r w ^ 2 + UU a 0 ↑x * v r w ^ 2 ∂mI (rr a ↑x) (rr a (↑x + 1)) ∂mS + ka * ∑ i, …
  have p := ((HI.sum fun i : Fin nr => cI mS (fun w => ∫ r, ka*z' r w^2+UU a 3 i*z r w^2 ∂mC a i) (cP (by fun_prop))).sub ((Z (Ra a)).mul ((1/2-ep)/Ra a))).pos fun w => by
    --> w : ↑S2
    --> ⊢ 0 ≤ ∑ i, ∫ (r : ℝ), ka * z' r w ^ 2 + UU a 3 ↑i * z r w ^ 2 ∂mC a ↑i - (1 / 2 - ep) / Ra a * z (Ra a) w ^ 2
    have := radI hF ha (l:=3) (by norm_num) (v:=(z · w)) (d:=(z' · w)) (fun r => (V r w).fun_sub (.fun_sum fun j _ => (Y j r).mul_const _)) (by fun_prop) (by simp [z,v,yf,ip])
    --> this : 0 ≤ (Qf a 3 (fun x => z x w) fun x => z' x w) + ∑ k, lam a 3 ↑k * (lf a 3 ↑k fun x => z x w) ^ 2
    have e (k : Fin 4) (i : Fin nr) := hF.2.2.2.1 a ha k k.2 i i.2
    --> e : ∀ (k : Fin 4) (i : Fin nr), gv a 3 ↑k ↑i = 0
    simpa [lf,e,Qf] using this
  --> p : 0 ≤ ∑ i, ∫ (x : ↑S2), ∫ (r : ℝ), ka * z' r x ^ 2 + UU a 3 ↑i * z r x ^ 2 ∂mC a ↑i ∂mS - (1 / 2 - ep) / Ra a * (∫ (w : ↑S2), v (Ra a) w ^ 2 ∂mS - ∑ j, yf j f (Ra a) ^ 2)
  have q := sum_nonneg (s:=univ) fun j _ => radI hF ha ((dg3 j).trans (by norm_num)) (Y j) (yc' j) (by simp [yf,ip])
  --> q : 0 ≤ ∑ i, (Qf a (dg i) (yf i f) (y' i) + ∑ k, lam a (dg i) ↑k * lf a (dg i) (↑k) (yf i f) ^ 2)
  simp only [Qf,sum_add_distrib,sum_sub_distrib,← mul_sum] at q
  --> q : 0 ≤ ∑ x, ∑ i, ∫ (r : ℝ), ka * y' x r ^ 2 + UU a (dg x) ↑i * yf x f r ^ 2 ∂mC a ↑i - (1 / 2 - ep) / Ra a * ∑ i, yf i f (Ra a) ^ 2 + ∑ x, ∑ k, lam a (dg x) ↑k * lf a (dg x) (↑k) (yf x f) ^ 2
  have t := (((HI.sum fun i : Fin nr => cI mS (fun w => ∫ r, ka*v' r w^2+UU a 0 i*v r w^2 ∂mC a i) (cP (by fun_prop))).sub ((cI mS fun w => v (Ra a) w^2).mul ((1/2-ep)/Ra a))).add ((HI.sum fun i : Fin nr => cI mS (fun w => ∫ r, A r w ∂mC a i) (cP (by fun_prop))).mul ka)).ale (polarI pi).1 ((polarI pi).2.mono fun w I =>
    rayI hF ha (A:=(A · w)) (D w) (by fun_prop) (by fun_prop) I fun i r m => by
      --> w : ↑S2;  I : Integrable (fun r => r ^ 2 * P (Nu a + r • ↑w)) (mI 0 (Ra a));  i : Fin nr;  r : ℝ
      --> m : r ∈ Set.Icc (rr a ↑i) (rr a (↑i + 1))
      --> ⊢ ka * A r w + (1 / 2 - ep) * r ^ 2 * (fderiv ℝ f (r • ↑w)) ↑w ^ 2 + (vv a ↑i * r ^ 2 - ZZ a * r) * f (r • ↑w) ^ 2 ≤ r ^ 2 * P (Nu a + r • ↑w)
      have n : ‖r•w.1‖=r := by simp [norm_smul,(rrB hF ha i).1.trans m.1]
      have H := h i (r•w.1) (by rwa [n]); rw [n] at H
      --> H : (1 / 2 - ep) * gs f (r • ↑w) + (vv a ↑i - ZZ a / r) * f (r • ↑w) ^ 2 ≤ P (Nu a + r • ↑w)
      have e : ZZ a*r=r^2*(ZZ a/r) := by field_simp
      have := mul_le_mul_of_nonneg_right kk (A0 r w)
      --> this : ka * A r w ≤ (1 / 2 - ep) * A r w
      simp only [A] at this ⊢; rw [e]; /-> this : ka * (r ^ 2 * (gs f (r • ↑w) - (fderiv ℝ f (r • ↑w)) ↑w ^ 2)) ≤ (1 / 2 - ep) * (r ^ 2 * (gs f (r • ↑w) - (fderiv ℝ f (r • ↑w)) ↑w ^ 2))  ⊢ ka * (r ^ 2 * (gs f (r • ↑w) - (fderiv ℝ f (r • ↑w)) ↑w ^ 2)) + … + (vv a ↑i * r ^ 2 - r ^ 2 * (ZZ a / r)) * f (r • ↑w) ^ 2 ≤ r ^ 2 * P (Nu a + r • ↑w) -/ linear_combination r^2*H+this)
  --> t : ∑ i, ∫ (x : ↑S2), ∫ (r : ℝ), ka * v' r x ^ 2 + UU a 0 ↑i * v r x ^ 2 ∂mC a ↑i ∂mS - (1 / 2 - ep) / Ra a * ∫ (x : ↑S2), v (Ra a) x ^ 2 ∂mS + ka * ∑ i, ∫ (x : ↑S2), ∫ (r : ℝ), A r x ∂mC a ↑i ∂mS ≤ ∫ (x : Space) in Metric.closedBall (Nu a) (Ra a), P x
  unfold Bl; /-> ⊢ 0 ≤ (∫ (x : Space) in Metric.closedBall (Nu a) (Ra a), P x) + … -/ linarith only [S,p,q,t]
lemma ballB {f : Space → ℝ} (c : Continuous f) : ∑ j, ∑ k : Fin 4, lf a (dg j) k (yf j fun x => f (Nu a+x))^2≤∫ x in Bl a, f x^2 := by
  have y := yfC (f:=fun x => f (Nu a+x)) (by fun_prop)
  --> y : ∀ (j : Fin 9), Continuous (yf j fun x => f (Nu a + x))
  refine (sum_le_sum fun j _ => radB hF ha ((dg3 j).trans (by norm_num)) (y j)).trans ?_
  --> ⊢ ∑ i, ∫ (r : ℝ), yf i (fun x => f (Nu a + x)) r ^ 2 ∂mI 0 (Ra a) ≤ ∫ (x : Space) in Bl a, f x ^ 2
  rw [Bl,← (polarI (F:=fun x => f x^2) ((c.pow 2).continuousOn.integrableOn_compact (isCompact_closedBall _ _))).1.e]
  --> ⊢ … ≤ ∫ (x : ↑S2), ∫ (r : ℝ), r ^ 2 * f (Nu a + r • ↑x) ^ 2 ∂mI 0 (Ra a) ∂mS
  refine (HI.sum fun j => cI _ _ ((y j).pow 2)).le (swp _ _ (by fun_prop)) fun r => ?_
  --> r : ℝ  ⊢ ∑ i, ((yf i fun x => f (Nu a + x)) ^ 2) r ≤ ∫ (w : ↑S2), r ^ 2 * f (Nu a + r • ↑w) ^ 2 ∂mS
  simp only [← mul_pow]; /-> ⊢ ∑ i, ((yf i fun x => f (Nu a + x)) ^ 2) r ≤ ∫ (w : ↑S2), (r * f (Nu a + r • ↑w)) ^ 2 ∂mS -/ exact YO.bes (by fun_prop)
lemma BlB : Bl a⊆Bx := fun x h k _ => by
  --> ⊢ x.ofLp k ∈ (fun k => Set.Icc (-LL ↑k) (LL ↑k)) k
  have p := abs_le.1 (((coord x _ k).trans (mem_closedBall_iff_norm.1 h)).trans (hF.2.1 a ha).2.2.1)
  --> p : (-if a = 0 then 2.9 else 2.325) ≤ x.ofLp k - (Nu a).ofLp k ∧ x.ofLp k - (Nu a).ofLp k ≤ if a = 0 then 2.9 else 2.325
  interval_cases a <;> fin_cases k <;> norm_num [Nu,LL] at p ⊢ <;> constructor <;> linarith [p.1,p.2]
lemma phM {s r t : ℝ} (h : 0< s) (p : 0≤r) (q : r≤t) : ph a s t≤ph a s r ∧ r*ph a s r≤t*ph a s t := by
  have c k (m : k∈range 24) := hF.2.2.2.2.1.2.2.2.2.2.2.2.2 k (mem_range.1 m)
  --> c : ∀ k ∈ range 24, 0 < sk k ∧ ∀ a < 2, 0 ≤ ch a k
  simp only [ph,mul_sum,mul_left_comm _ (ch _ _)]
  --> ⊢ ∑ k ∈ range 24, ch a k * K (s + sk k) (t ^ 2) ≤ ∑ k ∈ range 24, ch a k * K (s + sk k) (r ^ 2) ∧ ∑ x ∈ range 24, ch a x * (r * K (s + sk x) (r ^ 2)) ≤ ∑ x ∈ range 24, ch a x * (t * K (s + sk x) (t ^ 2))
  constructor <;> refine sum_le_sum fun k m => mul_le_mul_of_nonneg_left ?_ ((c k m).2 a ha)
  --> k : ℕ;  m : k ∈ range 24  ⊢ K (s + sk k) (t ^ 2) ≤ K (s + sk k) (r ^ 2)
  exacts [(Kmono (add_pos h (c k m).1) p q).1,(Kmono (add_pos h (c k m).1) p q).2]
lemma farL {s r t : ℝ} (h : 0< s) (p : 0<r) (q : r≤t) : far a s r≤ph a s t-ZZ a/t := by
  have x : far a s r≤0 := min_le_left _ _
  have y : far a s r≤ph a s r-ZZ a/r := min_le_right _ _
  rw [le_sub_comm,div_le_iff₀ (by linarith)] at y ⊢; /-> y : ZZ a ≤ (ph a s r - far a s r) * r  ⊢ ZZ a ≤ (ph a s t - far a s r) * t -/ nlinarith [(phM hF ha h p.le q).2]
lemma inV (i : Fin nr) (x : Space) (m : ‖x‖∈Set.Icc (rr a i) (rr a (i+1))) : nu+(vv a i-ZZ a/‖x‖)≤Wv (Nu a+x)-att (Nu a+x) := by
  have s := ((hF.2.1 a ha).2.2.2.2 i i.2).2.1
  --> s : 0 < ss a ↑i
  have b := rrB hF ha i
  --> b : 0 ≤ rr a ↑i ∧ rr a (↑i + 1) ≤ Ra a
  have d : Ra 0+Ra 1<4.228 := hF.2.2.2.2.1.2.2.2.2.2.2.2.1
  have n : ‖Nu a-Nu (1-a)‖=4.228 := by interval_cases a; /-> ha : 0 < 2;  m : ‖x‖ ∈ Set.Icc (rr 0 ↑i) (rr 0 (↑i + 1));  s : 0 < ss 0 ↑i;  b : 0 ≤ rr 0 ↑i ∧ rr 0 (↑i + 1) ≤ Ra 0  ⊢ ‖Nu 0 - Nu (1 - 0)‖ = 4.228 -/ exacts [Nud,(norm_sub_rev _ _).trans Nud]
  have t := norm_sub_le (Nu a+x-Nu (1-a)) x
  --> t : ‖Nu a + x - Nu (1 - a) - x‖ ≤ ‖Nu a + x - Nu (1 - a)‖ + ‖x‖
  rw [show Nu a+x-Nu (1-a)-x=Nu a-Nu (1-a) by abel,n] at t
  --> t : 4.228 ≤ ‖Nu a + x - Nu (1 - a)‖ + ‖x‖
  have p := farL hF (a:=1-a) (by omega) s (r:=4.228-rr a (i+1)) (t:=‖Nu a+x-Nu (1-a)‖) (by interval_cases a <;> linarith [Ra0 hF two_pos,Ra0 hF one_lt_two,b.2]) (by linarith [m.2])
  --> p : far (1 - a) (ss a ↑i) (4.228 - rr a (↑i + 1)) ≤ ph (1 - a) (ss a ↑i) ‖Nu a + x - Nu (1 - a)‖ - ZZ (1 - a) / ‖Nu a + x - Nu (1 - a)‖
  have q := (phM hF ha s (norm_nonneg x) m.2).1
  --> q : ph a (ss a ↑i) (rr a (↑i + 1)) ≤ ph a (ss a ↑i) ‖x‖
  have w : Vs (ss a i) _≤_ := WvL (some (⟨a,ha⟩,i)) (Nu a+x)
  --> w : Vs (ss a ↑i) (Nu a + x) ≤ Wv (Nu a + x)
  have v := hF.2.2.2.2.2.1.2 a ha i i.2
  --> v : nu + vv a ↑i ≤ ph a (ss a ↑i) (rr a (↑i + 1)) + far (1 - a) (ss a ↑i) (4.228 - rr a (↑i + 1)) - K (ss a ↑i + ss a ↑i) 0 / 2
  interval_cases a <;> simp [Vs,att,ZZ] at p w v ⊢ <;> linarith
end Fa
lemma gdW (hF : Facts) : ∀ᶠ S in Filter.atTop, Good (fun x => Wv x-(nu-gap)) S := by
  obtain ⟨s0,e0,e1,-,g0,-,-,dd,-⟩ := hF.2.2.2.2.1
  --> s0 : 0 < so;  e0 : 0 < ep;  e1 : ep < 1 / 2;  g0 : 0 < gap;  dd : rr 0 nr + rr 1 nr < 4.228
  have sp {P : Space → ℝ} (i : IntegrableOn P Bx) (h : ∀ x, x∉Bl 0 → x∉Bl 1 → 0≤P x) : ∑ a : Fin 2, ∫ x in Bl a, P x≤∫ x, P x ∂mB := by
    have a := BlB hF two_pos; have b := BlB hF one_lt_two
    --> a : Bl 0 ⊆ Bx;  b : Bl 1 ⊆ Bx
    have m a : MeasurableSet (Bl a) := measurableSet_closedBall
    have := setIntegral_nonneg (μ:=volume) (Bxc.measurableSet.diff ((m 0).union (m 1))) fun x p => h x (fun q => p.2 (.inl q)) fun q => p.2 (.inr q)
    --> this : 0 ≤ ∫ (x : Space) in Bx \ (Bl 0 ∪ Bl 1), P x
    rw [setIntegral_diff ((m 0).union (m 1)) i (Set.union_subset a b),setIntegral_union (s:=Bl 0) (t:=Bl 1) (Metric.closedBall_disjoint_closedBall (by rwa [dist_eq_norm,Nud])) (m 1) (i.mono_set a) (i.mono_set b)] at this
    --> this : 0 ≤ ∫ (x : Space) in Bx, P x ∂volume - (∫ (x : Space) in Bl 0, P x ∂volume + ∫ (x : Space) in Bl 1, P x ∂volume)
    simpa [mB] using this
  refine oneB (κ:=Fin 2 × Fin 9 × Fin 4) _ (fun p f => lf p.1 (dg p.2.1) p.2.2 (yf p.2.1 fun x => f (Nu p.1+x))) (fun p => lam p.1 (dg p.2.1) p.2.2) ?_ (fun p => (hF.2.2.1 _ p.1.2 _ ((dg3 _).trans (by norm_num))).2.2.2.2 _ p.2.2.2) e0 g0 (fun f c => ?_) ?_ fun f t => ?_
  --> ⊢ ∀ (k : Fin 2 × Fin 9 × Fin 4), Lin fun f => lf (↑k.1) (dg k.2.1) (↑k.2.2) (yf k.2.1 fun x => f (Nu ↑k.1 + x))
  · rintro ⟨a,j,k⟩ f h c p q
    --> a : Fin 2;  j : Fin 9;  k : Fin 4;  f h : Space → ℝ;  c : ℝ;  p : Continuous f;  q : Continuous h
    --> ⊢ ((fun f => lf (↑(a, j, k).1) (dg (a, j, k).2.1) (↑(a, j, k).2.2) (yf (a, j, k).2.1 fun x => f (Nu ↑(a, j, k).1 + x))) fun x => c * f x + h x) = c * (fun f => lf (↑(a, j, k).1) (dg (a, j, k).2.1) (↑(a, j, k).2.2) (yf (a, j, k).2.1 fun x => f (Nu ↑(a, j, k).1 + x))) f + (fun f => lf (↑(a, j, k).1) (dg (a, j, k).2.1) (↑(a, j, k).2.2) (yf (a, j, k).2.1 fun x => f (Nu ↑(a, j, k).1 + x))) h
    have e r : yf j (fun x => c*f (Nu a+x)+h (Nu a+x)) r=c*yf j (fun x => f (Nu a+x)) r+yf j (fun x => h (Nu a+x)) r :=
      ((((cI mS fun w => YY j w*(r*f (Nu a+r•w.1))).mul c).add (cI mS fun w => YY j w*(r*h (Nu a+r•w.1)))).c (fun _ => by ring) rfl).e
    simp only [lf,e,mul_sum,← sum_add_distrib]; sc i
    --> i : Fin nr;  x✝ : i ∈ univ
    --> ⊢ gv (↑a) (dg j) ↑k ↑i * ∫ (r : ℝ), c * yf j (fun x => f (Nu ↑a + x)) r + yf j (fun x => h (Nu ↑a + x)) r ∂mC ↑a ↑i = c * (gv (↑a) (dg j) ↑k ↑i * ∫ (r : ℝ), yf j (fun x => f (Nu ↑a + x)) r ∂mC ↑a ↑i) + gv (↑a) (dg j) ↑k ↑i * ∫ (r : ℝ), yf j (fun x => h (Nu ↑a + x)) r ∂mC ↑a ↑i
    rw [(((cI (mC a i) _ (yfC (by fun_prop) j)).mul c).add (cI _ _ (yfC (by fun_prop) j))).e]; /-> ⊢ gv (↑a) (dg j) ↑k ↑i * (c * ∫ (x : ℝ), yf j (fun x => f (Nu ↑a + x)) x ∂mC ↑a ↑i + ∫ (x : ℝ), yf j (fun x => h (Nu ↑a + x)) x ∂mC ↑a ↑i) = … -/ ring
  --> f : Space → ℝ;  c : Continuous f
  --> ⊢ ∑ k, lf (↑k.1) (dg k.2.1) (↑k.2.2) (yf k.2.1 fun x => f (Nu ↑k.1 + x)) ^ 2 ≤ ∫ (x : Space), f x ^ 2 ∂mB
  · simp only [Fintype.sum_prod_type]
    --> ⊢ ∑ x, ∑ x_1, ∑ x_2, lf (↑x) (dg x_1) (↑x_2) (yf x_1 fun x_3 => f (Nu ↑x + x_3)) ^ 2 ≤ ∫ (x : Space), f x ^ 2 ∂mB
    exact (sum_le_sum fun (a : Fin 2) _ => ballB hF a.2 c).trans (sp (cI mB fun x => f x^2).i fun _ _ _ => sq_nonneg _)
  --> ⊢ BB = rexp (-10 * gap) * Th + ∑ k, FF (gap - lam (↑k.1) (dg k.2.1) ↑k.2.2)
  · rw [BB]; congr 1; simp only [Fintype.sum_prod_type,sum_range]; sc a; simp [Fin.sum_univ_succ,dg]; /-> a : Fin 2;  x✝ : a ∈ univ  ⊢ (long) -/ ring
  --> f : Space → ℝ;  t : TF f
  --> ⊢ gap * ∫ (x : Space), f x ^ 2 ∂mB + ep * ∫ (x : Space), gs f x ∂mB - ∑ k, lam (↑k.1) (dg k.2.1) ↑k.2.2 * lf (↑k.1) (dg k.2.1) (↑k.2.2) (yf k.2.1 fun x => f (Nu ↑k.1 + x)) ^ 2 ≤ ∫ (x : Space), hd (fun x => Wv x - (nu - gap)) f x ∂mB
  have c := t.d.continuous
  --> c : Continuous f
  let P x := (1/2-ep)*gs f x+(Wv x-att x-nu)*f x^2
  have I := (((hI (hdI (W:=fun x => Wv x-(nu-gap)) (by fun_prop) t)).sub ((cI mB fun x => f x^2).mul gap)).sub ((cI mB _ (gsC t.d)).mul ep)).c (h:=P) (fun _ => by simp only [hd,P]; ring) rfl
  --> I : HI mB P (∫ (x : Space), hd (fun x => Wv x - (nu - gap)) f x ∂mB - gap * ∫ (x : Space), f x ^ 2 ∂mB - ep * ∫ (x : Space), gs f x ∂mB)
  have p := sp I.i fun x a b => by
    --> x : Space;  a : x ∉ Bl 0;  b : x ∉ Bl 1  ⊢ 0 ≤ P x
    rw [Bl,mem_closedBall_iff_norm,not_le] at a b
    --> a : Ra 0 < ‖x - Nu 0‖;  b : Ra 1 < ‖x - Nu 1‖
    have a := farL hF two_pos s0 (Ra0 hF two_pos) a.le
    --> a : far 0 so (Ra 0) ≤ ph 0 so ‖x - Nu 0‖ - ZZ 0 / ‖x - Nu 0‖
    have b := farL hF one_lt_two s0 (Ra0 hF one_lt_two) b.le
    --> b : far 1 so (Ra 1) ≤ ph 1 so ‖x - Nu 1‖ - ZZ 1 / ‖x - Nu 1‖
    have w := WvL none x; simp [ZZ,Ra,wid,Vs] at a b w
    --> a : far 0 so (rr 0 nr) ≤ ph 0 so ‖x - Nu 0‖ - 24 / ‖x - Nu 0‖
    --> b : far 1 so (rr 1 nr) ≤ ph 1 so ‖x - Nu 1‖ - 17 / ‖x - Nu 1‖
    --> w : ph 0 so ‖x - Nu 0‖ + ph 1 so ‖x - Nu 1‖ ≤ Wv x + K (so + so) 0 / 2
    exact add_nonneg (mul_nonneg (by linarith) (by unfold gs; positivity)) (mul_nonneg (by unfold att; linarith [hF.2.2.2.2.2.1.1]) (sq_nonneg _))
  --> p : ∑ a, ∫ (x : Space) in Bl ↑a, P x ≤ ∫ (x : Space), P x ∂mB
  have q := sum_nonneg (s:=univ) fun (a : Fin 2) _ => ballI hF a.2 (f:=fun x => f (Nu a+x)) (t.d.comp (by fun_prop)) (IntegrableOn.mono_set I.i (BlB hF a.2)) fun i x m => by
    --> a : Fin 2;  x✝ : a ∈ univ;  i : Fin nr;  x : Space;  m : ‖x‖ ∈ Set.Icc (rr ↑a ↑i) (rr (↑a) (↑i + 1))
    --> ⊢ (1 / 2 - ep) * gs (fun x => f (Nu ↑a + x)) x + (vv ↑a ↑i - ZZ ↑a / ‖x‖) * f (Nu ↑a + x) ^ 2 ≤ P (Nu ↑a + x)
    simp only [P,gs,fderiv_comp_add_left]; /-> ⊢ (1 / 2 - ep) * ∑ x_1, (fderiv ℝ f (Nu ↑a + x)) (ee x_1) ^ 2 + … ≤ (1 / 2 - ep) * ∑ k, (fderiv ℝ f (Nu ↑a + x)) (ee k) ^ 2 + (Wv (Nu ↑a + x) - att (Nu ↑a + x) - nu) * f (Nu ↑a + x) ^ 2 -/ linear_combination f (Nu a+x)^2*inV hF a.2 i x m
  --> q : 0 ≤ ∑ i, ((∫ (x : Space) in Bl ↑i, P x) + ∑ j, ∑ k, lam (↑i) (dg j) ↑k * lf (↑i) (dg j) (↑k) (yf j fun x => f (Nu ↑i + x)) ^ 2)
  rw [I.e] at p; rw [sum_add_distrib] at q; simp only [Fintype.sum_prod_type]; linarith
lemma ons (hF : Facts) (x : Cf) (h : ∀ i j, j≠i → x i-x j≠0) : ∑ i, Wv (x i)≤1/2*rep x+DD/2 := by
  have e i : ∃ s, 0< s ∧ Wv (x i)=Vs s (x i) := by
    obtain ⟨o,-,e⟩ := exists_mem_eq_sup' univ_nonempty fun o => Vs (wid o) (x i)
    --> o : Option (Fin 2 × Fin nr);  e : (univ.sup' ⋯ fun o => Vs (wid o) (x i)) = Vs (wid o) (x i)
    refine ⟨_,?_,e⟩; rcases o with _|⟨a,i⟩
    --> e : (univ.sup' ⋯ fun o => Vs (wid o) (x i)) = Vs (wid none) (x i)  ⊢ 0 < wid none
    exacts [hF.2.2.2.2.1.1,((hF.2.1 a a.2).2.2.2.2 i i.2).2.1]
  choose s s0 e using e
  --> s : Fin 41 → ℝ;  s0 : ∀ (i : Fin 41), 0 < s i;  e : ∀ (i : Fin 41), Wv (x i) = Vs (s i) (x i)
  have k0 (k : Fin 24) := (hF.2.2.2.2.1.2.2.2.2.2.2.2.2 k k.2).1
  --> k0 : ∀ (k : Fin 24), 0 < sk ↑k
  have p := Hpsd (ι:=Fin 41 ⊕ Fin 2 × Fin 24) (Sum.elim s fun p => sk p.2) (Sum.elim (fun _ => -1) fun p => ch p.1 p.2) (Sum.elim x fun p => Nu p.1) (by rintro (i|p); /-> i : Fin 41  ⊢ 0 < Sum.elim s (fun p => sk ↑p.2) (Sum.inl i) -/ exacts [s0 i,k0 _])
  --> p : 0 ≤ ∑ i, ∑ j, Sum.elim (fun x => -1) (fun p => ch ↑p.1 ↑p.2) i * Sum.elim (fun x => -1) (fun p => ch ↑p.1 ↑p.2) j * H (Sum.elim s (fun p => sk ↑p.2) i + Sum.elim s (fun p => sk ↑p.2) j) (Sum.elim x (fun p => Nu ↑p.1) i - Sum.elim x (fun p => Nu ↑p.1) j)
  simp only [Fintype.sum_sum_type,Sum.elim_inl,Sum.elim_inr,sum_add_distrib,neg_mul,mul_neg,one_mul,mul_one,neg_neg,sum_neg_distrib] at p
  --> p : 0 ≤ -(-∑ x_1, ∑ x_2, H (s x_1 + s x_2) (x x_1 - x x_2) + ∑ a₂, ∑ x_1, ch ↑a₂.1 ↑a₂.2 * H (sk ↑a₂.2 + s x_1) (Nu ↑a₂.1 - x x_1)) + (-∑ x_1, ∑ x_2, ch ↑x_2.1 ↑x_2.2 * H (s x_1 + sk ↑x_2.2) (x x_1 - Nu ↑x_2.1) + ∑ a₂, ∑ a₂_1, ch ↑a₂.1 ↑a₂.2 * ch ↑a₂_1.1 ↑a₂_1.2 * H (sk ↑a₂.2 + sk ↑a₂_1.2) (Nu ↑a₂.1 - Nu ↑a₂_1.1))
  have a : ∑ p : Fin 2 × Fin 24, ∑ q : Fin 2 × Fin 24, ch p.1 p.2*ch q.1 q.2*H (sk p.2+sk q.2) (Nu p.1-Nu q.1)=DD := by
    simp only [DD,sum_range,Fintype.sum_prod_type]; sc a; sc j; sc b; sc k
    --> a : Fin 2;  x✝³ : a ∈ univ;  j : Fin 24;  x✝² : j ∈ univ;  b : Fin 2;  x✝¹ : b ∈ univ;  k : Fin 24
    --> x✝ : k ∈ univ
    --> ⊢ ch ↑a ↑j * ch ↑b ↑k * H (sk ↑j + sk ↑k) (Nu ↑a - Nu ↑b) = ch ↑a ↑j * ch ↑b ↑k * K (sk ↑j + sk ↑k) ((if ↑a = ↑b then 0 else 4.228) ^ 2)
    rw [HK (add_pos (k0 _) (k0 _))]; /-> ⊢ ch ↑a ↑j * ch ↑b ↑k * K (sk ↑j + sk ↑k) (‖Nu ↑a - Nu ↑b‖ ^ 2) = … -/ fin_cases a <;> fin_cases b <;> simp [Nud,norm_sub_rev (Nu 1) (Nu 0)]
  have b i : ∑ p : Fin 2 × Fin 24, ch p.1 p.2*H (s i+sk p.2) (x i-Nu p.1)=Wv (x i)+K (s i+s i) 0/2 := by
    simp [e,Vs,ph,sum_range,Fintype.sum_prod_type,HK (add_pos (s0 _) (k0 _))]
  rw [a,sum_comm (s:=(univ : Finset (Fin 2 × Fin 24)))] at p
  --> p : 0 ≤ -(… + ∑ y, ∑ x_1, ch ↑x_1.1 ↑x_1.2 * H (sk ↑x_1.2 + s y) (Nu ↑x_1.1 - x y)) + (… + DD)
  simp only [Hs _ (Nu _) (x _),add_comm (sk _) (s _),b,sum_add_distrib,← sum_div] at p
  --> p : 0 ≤ -(… + (∑ x_1, Wv (x x_1) + (∑ i, K (s i + s i) 0) / 2)) + (-(∑ x_1, Wv (x x_1) + (∑ i, K (s i + s i) 0) / 2) + DD)
  have c : ∑ i, ∑ j, H (s i+s j) (x i-x j)≤(∑ i, K (s i+s i) 0)+rep x := by
    rw [rep,← sum_add_distrib]; refine sum_le_sum fun i _ => ?_
    --> i : Fin 41;  x✝ : i ∈ univ
    --> ⊢ ∑ j, H (s i + s j) (x i - x j) ≤ K (s i + s i) 0 + ∑ j, if j = i then 0 else 1 / ‖x i - x j‖
    simp only [Fin.sum_univ_succAbove _ i,Fin.succAbove_ne,if_true,if_false,zero_add]
    --> ⊢ H (s i + s i) (x i - x i) + ∑ i_1, H (s i + s (i.succAbove i_1)) (x i - x (i.succAbove i_1)) ≤ K (s i + s i) 0 + ∑ x_1, 1 / ‖x i - x (i.succAbove x_1)‖
    exact add_le_add (by simp [HK (add_pos (s0 _) (s0 _))]) (sum_le_sum fun j _ => Hle (add_pos (s0 _) (s0 _)) (h _ _ (by simp)))
  linarith
lemma aeD (i j : Fin 41) : ∀ᵐ x : Cf, j≠i → x i-x j≠0 := by
  by_cases h : j=i
  --> h : j = i
  · simp [h]
  --> h : ¬j = i
  let L : Cf →ₗ[ℝ] Space := LinearMap.proj (R:=ℝ) (φ:=fun _ => Space) i-LinearMap.proj (R:=ℝ) (φ:=fun _ => Space) j
  have := Measure.addHaar_submodule volume (LinearMap.ker L) fun e => by
    --> e : L.ker = ⊤  ⊢ False
    have : (Pi.single i (ee 0) : Cf)∈LinearMap.ker L := e ▸ trivial
    simp [L,h] at this
  --> this : volume ↑L.ker = 0
  exact (measure_eq_zero_iff_ae_notMem.1 this).mono fun x p _ => p
lemma both (hF : Facts) : Elo≤quantity ∧ quantity≤Eup+408/4.228 := by
  let C := 41*(nu-gap)+408/4.228-DD/2
  let B := 43/42*exp (-10*C)*exp BB^2
  let S up := {Z | ∃ (n : ℕ) (ψ : Fin n → Cf → ℝ), (∀ a, (Sy up).IsState (ψ a)) ∧ (∀ a b, a≠b → ∫ x, ψ a x*ψ b x=0) ∧ Z=∑ a, exp (-(Sy up).energy (ψ a)/0.1)}
  have b up : ∀ z∈S up, z≤B := by
    rintro _ ⟨n,ψ,s,o,rfl⟩
    --> n : ℕ;  ψ : Fin n → Cf → ℝ;  s : ∀ (a : Fin n), (Sy up).IsState (ψ a)
    --> o : ∀ (a b : Fin n), a ≠ b → ∫ (x : Cf), ψ a x * ψ b x = 0
    --> ⊢ ∑ a, rexp (-(Sy up).energy (ψ a) / 0.1) ≤ B
    refine manyB (by fun_prop) (gdW hF) C ((ae_all_iff.2 fun i => ae_all_iff.2 (aeD i)).mono fun x h => ?_) ψ s o
    --> x : Cf;  h : ∀ (i i_1 : Fin 41), i_1 ≠ i → x i - x i_1 ≠ 0
    --> ⊢ C + ∑ i, (Wv (x i) - (nu - gap) - att (x i)) ≤ coulomb nuclei x + nuclearRepulsion nuclei
    simp only [C,coul,nrep,sum_sub_distrib,sum_const,card_univ,Fintype.card_fin,nsmul_eq_mul,Nat.cast_ofNat]; /-> ⊢ 41 * (nu - gap) + 408 / 4.228 - DD / 2 + (∑ x_1, Wv (x x_1) - (41 * nu - 41 * gap) - ∑ x_1, att (x x_1)) ≤ 1 / 2 * rep x - ∑ x_1, att (x x_1) + 408 / 4.228 -/ linarith [ons hF x h]
  obtain ⟨ψ,s,e⟩ := upper hF
  --> ψ : (Fin 41 → Space) → ℝ;  s : (Sy 21).IsState ψ;  e : (Sy 21).energy ψ ≤ Eup + 408 / 4.228
  have l : exp (-(Sy 21).energy ψ/0.1)≤∑ up∈range 42, sSup (S up) :=
    le_trans (le_csSup ⟨B,b 21⟩ ⟨1,fun _ => ψ,fun _ => s,fun a b h => (h (Subsingleton.elim _ _)).elim,by simp⟩) (single_le_sum (f:=fun up => sSup (S up)) (a:=21) (fun up _ => Real.sSup_nonneg (by rintro _ ⟨_,_,_,_,rfl⟩; positivity)) (by simp))
  have u : ∑ up∈range 42, sSup (S up)≤exp (log 43+ -10*C+BB+BB) := (sum_le_sum fun up _ => Real.sSup_le (b up) (by positivity)).trans_eq (by
    --> ⊢ ∑ i ∈ range 42, B = rexp (log 43 + -10 * C + BB + BB)
    rw [sum_const,card_range,exp_add,exp_add,exp_add,exp_log (by norm_num)]; simp only [B]; /-> ⊢ 42 • (43 / 42 * rexp (-10 * C) * rexp BB ^ 2) = 43 * rexp (-10 * C) * rexp BB * rexp BB -/ ring)
  have u := log_le_log ((exp_pos _).trans_le l) u
  --> u : log (∑ up ∈ range 42, sSup (S up)) ≤ log (rexp (log 43 + -10 * C + BB + BB))
  have l := log_le_log (exp_pos _) l
  --> l : log (rexp (-(Sy 21).energy ψ / 0.1)) ≤ log (∑ up ∈ range 42, sSup (S up))
  rw [log_exp] at u l
  --> u : log (∑ up ∈ range 42, sSup (S up)) ≤ log 43 + -10 * C + BB + BB
  --> l : -(Sy 21).energy ψ / 0.1 ≤ log (∑ up ∈ range 42, sSup (S up))
  rw [show quantity= -0.1*log (∑ up∈range 42, sSup (S up)) from rfl,Elo]
  --> ⊢ 41 * (nu - gap) + 408 / 4.228 - DD / 2 - (2 * BB + log 43) / 10 ≤ -0.1 * log (∑ up ∈ range 42, sSup (S up)) ∧ -0.1 * log (∑ up ∈ range 42, sSup (S up)) ≤ Eup + 408 / 4.228
  generalize log (∑ up∈range 42, sSup (S up))=q at u l
  --> q : ℝ;  u : q ≤ log 43 + -10 * C + BB + BB;  l : -(Sy 21).energy ψ / 0.1 ≤ q
  --> ⊢ 41 * (nu - gap) + 408 / 4.228 - DD / 2 - (2 * BB + log 43) / 10 ≤ -0.1 * q ∧ -0.1 * q ≤ Eup + 408 / 4.228
  rw [div_le_iff₀ (by norm_num)] at l
  --> l : -(Sy 21).energy ψ ≤ q * 0.1
  simp only [C] at u; /-> u : q ≤ log 43 + -10 * (41 * (nu - gap) + 408 / 4.228 - DD / 2) + BB + BB -/ constructor <;> linarith

end PartR
theorem main : Facts → Claim (-1588.0278) ∧ ¬Claim (-1497.0763) := by
  intro h
  --> h : Facts
  obtain ⟨a,b⟩ := both h
  --> a : Elo ≤ quantity;  b : quantity ≤ Eup + 408 / 4.228
  obtain ⟨c,d⟩ := h.2.2.2.2.2.2
  --> c : -1588.0278 ≤ Elo ∧ Eup + 408 / 4.228 < -1497.0763;  d : True
  unfold Claim
  --> ⊢ -1588.0278 ≤ quantity ∧ ¬-1497.0763 ≤ quantity
  constructor
  --> ⊢ -1588.0278 ≤ quantity
  · linarith
  --> ⊢ ¬-1497.0763 ≤ quantity
  · intro e; /-> e : -1497.0763 ≤ quantity  ⊢ False -/ linarith
```
